# Six gravitating bosons, by hand: a lower bound proved in Lean

## Problem

I want a rigorous lower bound on the ground-state energy of six identical bosons that attract each other by Newtonian gravity, a toy model of a boson star. The Hamiltonian is the sum of p²/2 over the particles, less the sum of 1/r over the pairs, in units in which ħ, the mass and Newton's constant are 1. The ground state is symmetric of its own accord, so no symmetry is imposed. The known value, from my own variational calculation with explicitly correlated Gaussians, is -10.2222.

Please give a proof that a person could check by hand, with explicit inequalities and a few constants, and with no large matrices or subdivisions into many cases. I want the tightest bound that such a proof can give.

## Result

The exact value is at least -10.25887. That is below the reference value by 0.36% of that value's size. The proof may go beyond the method asked for, which alone could give a much weaker bound.

## The claim in Lean 4

```lean
import Mathlib

open MeasureTheory

abbrev Space := EuclideanSpace ℝ (Fin 3)

/-- The number of bosons. -/
abbrev bosons : ℕ := 6

noncomputable def kinetic {N : ℕ} (mass : Fin N → ℝ) (ψ : (Fin N → Space) → ℝ)
    (x : Fin N → Space) : ℝ :=
  ∑ i, ∑ k, fderiv ℝ ψ x (Pi.single i (EuclideanSpace.single k 1)) ^ 2 / (2 * mass i)

/-- Every state of `N` moving particles with potential energy `V` has energy at least `E`. -/
def EnergyAtLeast (N : ℕ) (mass : Fin N → ℝ) (V : (Fin N → Space) → ℝ) (E : ℝ) : Prop :=
  ∀ ψ : (Fin N → Space) → ℝ, ContDiff ℝ (⊤ : ℕ∞) ψ → HasCompactSupport ψ →
    E * ∫ x, ψ x ^ 2 ≤ ∫ x, (kinetic mass ψ x + V x * ψ x ^ 2)

/-- The sum of a function of distance over all pairs of particles. -/
noncomputable def pairSum {N : ℕ} (v : ℝ → ℝ) (x : Fin N → Space) : ℝ :=
  ∑ i, ∑ j ∈ Finset.Iio i, v ‖x i - x j‖

def Claim (bound : ℝ) : Prop :=
  EnergyAtLeast bosons (fun _ => 1) (pairSum fun r => -1 / r) bound
```

No numerical facts are assumed, so `Facts` below is just `True`.

## Proof

Comments that start with `-->` or `/->` are Lean's own output: what is new in the first goal and its hypotheses before the next tactic, apart from very long entries. In them, … is a subterm that hasn't changed since that goal or hypothesis was last shown.

```lean
noncomputable section
open MeasureTheory Real Finset Filter Topology
open scoped RealInnerProductSpace ENNReal
set_option autoImplicit false
set_option maxHeartbeats 1000000
namespace Boson
variable {N : ℕ}

/-! ## 1. Gaussian weights, tempered functions and integration by parts -/

abbrev X (N : ℕ) := Fin N → Space

def dot (x y : X N) : ℝ := ∑ i, ⟪x i, y i⟫

lemma dot_comm (x y : X N) : dot x y = dot y x := by simp [dot, real_inner_comm]
@[simp] lemma dot_add_l (x y z : X N) : dot (x + y) z = dot x z + dot y z := by
  simp [dot, inner_add_left, sum_add_distrib]
@[simp] lemma dot_add_r (x y z : X N) : dot z (x + y) = dot z x + dot z y := by
  simp [dot, inner_add_right, sum_add_distrib]
@[simp] lemma dot_sub_l (x y z : X N) : dot (x - y) z = dot x z - dot y z := by
  simp [dot, inner_sub_left]
@[simp] lemma dot_sub_r (x y z : X N) : dot z (x - y) = dot z x - dot z y := by
  simp [dot, inner_sub_right]
@[simp] lemma dot_smul_l (c : ℝ) (x y : X N) : dot (c • x) y = c * dot x y := by
  simp [dot, inner_smul_left, mul_sum]
@[simp] lemma dot_smul_r (c : ℝ) (x y : X N) : dot x (c • y) = c * dot x y := by
  simp [dot, inner_smul_right, mul_sum]
lemma dot_self (x : X N) : dot x x = ∑ i, ‖x i‖ ^ 2 := by simp [dot]
lemma dot_nonneg (x : X N) : 0 ≤ dot x x := by rw [dot_self]; /-> ⊢ 0 ≤ ∑ i, ‖x i‖ ^ 2 -/ positivity
@[fun_prop] lemma dot_cont : Continuous fun p : X N × X N => dot p.1 p.2 := by
  unfold dot; /-> ⊢ Continuous fun p => ∑ i, ⟪p.1 i, p.2 i⟫ -/ fun_prop

/-- The Gaussian weight. -/
def wt (β : ℝ) (x : X N) : ℝ := exp (-(β / 2) * dot x x)

lemma wt_pos (β : ℝ) (x : X N) : 0 < wt β x := exp_pos _
@[fun_prop] lemma wt_cont (β : ℝ) : Continuous (wt (N := N) β) := by unfold wt; /-> ⊢ Continuous fun x => rexp (-(β / 2) * dot x x) -/ fun_prop
lemma wt_prod (β : ℝ) (x : X N) : wt β x = ∏ i, exp (-(β / 2) * ‖x i‖ ^ 2) := by
  rw [wt, dot_self, mul_sum, exp_sum]

lemma radial_int {b : ℝ} (hb : 0 < b) (n : ℕ) :
    Integrable fun y : Space => ‖y‖ ^ n / ‖y‖ ^ 2 * exp (-b * ‖y‖ ^ 2) := by
  rw [integrable_fun_norm_addHaar volume (f := fun r => r ^ n / r ^ 2 * exp (-b * r ^ 2))]
  --> ⊢ IntegrableOn (fun y => y ^ (Module.finrank ℝ Space - 1) • (y ^ n / y ^ 2 * rexp (-b * y ^ 2))) (Set.Ioi 0) volume
  refine (integrable_rpow_mul_exp_neg_mul_sq hb (s := n)
    (by linarith [n.cast_nonneg (α := ℝ)])).integrableOn.congr_fun (fun r (hr : 0 < r) => ?_)
    measurableSet_Ioi
  --> r : ℝ;  hr : 0 < r
  --> ⊢ (fun x => x ^ ↑n * rexp (-b * x ^ 2)) r = r ^ (Module.finrank ℝ Space - 1) • (r ^ n / r ^ 2 * rexp (-b * r ^ 2))
  simp; /-> ⊢ r ^ n * rexp (-(b * r ^ 2)) = r ^ 2 * (r ^ n / r ^ 2 * rexp (-(b * r ^ 2))) -/ field_simp

lemma gauss_int {b : ℝ} (hb : 0 < b) : Integrable fun y : Space => exp (-b * ‖y‖ ^ 2) :=
  .of_integral_ne_zero (by rw [GaussianFourier.integral_rexp_neg_mul_sq_norm hb]; positivity)

lemma wt_int {β : ℝ} (hβ : 0 < β) : Integrable (wt (N := N) β) := by
  rw [funext (wt_prod β)]
  --> ⊢ Integrable (fun x => ∏ i, rexp (-(β / 2) * ‖x i‖ ^ 2)) volume
  exact Integrable.fintype_prod fun _ => gauss_int (half_pos hβ)

/-- Resampling one particle. -/
lemma resample {p : Space → ℝ≥0∞} (hp : Measurable p) {F : X N → ℝ≥0∞} (hF : Measurable F) (k) :
    (∫⁻ a, p a) * ∫⁻ x : X N, (∏ i, p (x i)) * F x =
      ∫⁻ x : X N, (∏ i, p (x i)) * ∫⁻ a, p a * F (Function.update x k a) := by
  have hm : Measurable fun x : X N => ∫⁻ a, p a * F (Function.update x k a) :=
    Measurable.lintegral_prod_right (by fun_prop)
  rw [← lintegral_const_mul _ (by fun_prop)]
  --> ⊢ ∫⁻ (a : X N), (∫⁻ (a : Space), p a) * ((∏ i, p (a i)) * F a) = …
  refine lintegral_eq_of_lmarginal_eq {k} (by fun_prop) (by fun_prop) ?_
  --> ⊢ (∫⋯∫⁻_{k}, fun a => …) = ∫⋯∫⁻_{k}, fun x => …
  ext x
  --> x : Fin N → Space  ⊢ … x = (∫⋯∫⁻_{k}, …) x
  have e (a) : ∏ i, p (Function.update x k a i) = p a * ∏ i ∈ univ.erase k, p (x i) := by
    rw [← mul_prod_erase _ _ (mem_univ k), Function.update_self]
    --> ⊢ p a * ∏ x_1 ∈ univ.erase k, p (Function.update x k a x_1) = p a * ∏ i ∈ univ.erase k, p (x i)
    exact congrArg _ (prod_congr rfl fun i hi => by rw [Function.update_of_ne (ne_of_mem_erase hi)])
  simp only [lmarginal_singleton, e, Function.update_idem, mul_assoc]
  --> ⊢ ∫⁻ (xᵢ : Space), (∫⁻ (a : Space), p a) * (p xᵢ * ((∏ i ∈ univ.erase k, p (x i)) * F (Function.update x k xᵢ))) = ∫⁻ (xᵢ : Space), p xᵢ * ((∏ i ∈ univ.erase k, p (x i)) * …)
  rw [lintegral_mul_const _ hp, lintegral_const_mul _ (by fun_prop)]
  --> ⊢ (∫⁻ (a : Space), p a) * ∫⁻ (a : Space), p a * ((∏ i ∈ univ.erase k, p (x i)) * F (Function.update x k a)) = (∫⁻ (a : Space), p a ∂volume) * …
  congr 1
  --> ⊢ … = (∏ i ∈ univ.erase k, p (x i)) * …
  rw [← lintegral_const_mul _ (by fun_prop)]
  --> ⊢ … = ∫⁻ (a : Space), (∏ i ∈ univ.erase k, p (x i)) * (p a * F (Function.update x k a))
  exact lintegral_congr fun a => by ring

lemma hardy_int {β : ℝ} (hβ : 0 < β) (i j : Fin N) :
    Integrable fun x : X N => ‖x i - x j‖⁻¹ ^ 2 * wt β x := by
  by_cases h : j = i
  --> h : j = i
  · simp [h]
  --> h : ¬j = i
  have h1 := radial_int one_pos 0
  --> h1 : Integrable (fun y => ‖y‖ ^ 0 / ‖y‖ ^ 2 * rexp (-1 * ‖y‖ ^ 2)) volume
  have h2 := gauss_int (half_pos hβ)
  --> h2 : Integrable (fun y => rexp (-(β / 2) * ‖y‖ ^ 2)) volume
  set p : Space → ℝ≥0∞ := fun a => .ofReal (exp (-(β / 2) * ‖a‖ ^ 2))
  have e (x : X N) : ∏ i, p (x i) = .ofReal (wt β x) := by
    rw [wt_prod, ENNReal.ofReal_prod_of_nonneg fun _ _ => (exp_pos _).le]
  have := resample (p := p) (by fun_prop) (F := fun x : X N => .ofReal (‖x i - x j‖⁻¹ ^ 2)) (by fun_prop) i
  --> this : (∫⁻ (a : Space), p a) * ∫⁻ (x : X N), (∏ i, p (x i)) * ENNReal.ofReal (‖x i - x j‖⁻¹ ^ 2) = ∫⁻ (x : X N), (∏ i, p (x i)) * ∫⁻ (a : Space), p a * ENNReal.ofReal (‖Function.update x i a i - Function.update x i a j‖⁻¹ ^ 2)
  simp only [e, Function.update_self, Function.update_of_ne h] at this
  --> this : (∫⁻ (a : Space), p a) * ∫⁻ (x : X N), ENNReal.ofReal (wt β x) * ENNReal.ofReal (‖x i - x j‖⁻¹ ^ 2) = ∫⁻ (x : X N), ENNReal.ofReal (wt β x) * ∫⁻ (a : Space), p a * ENNReal.ofReal (‖a - x j‖⁻¹ ^ 2)
  set q : Space → ℝ≥0∞ := fun y => .ofReal (exp 1 * (‖y‖ ^ 0 / ‖y‖ ^ 2 * exp (-1 * ‖y‖ ^ 2)))
  have b (y : Space) : ∫⁻ a, p a * .ofReal (‖a - y‖⁻¹ ^ 2) ≤ (∫⁻ a, p a) + ∫⁻ a, q a := by
    rw [← lintegral_sub_right_eq_self q y, ← lintegral_add_left (by fun_prop)]
    --> ⊢ ∫⁻ (a : Space), p a * ENNReal.ofReal (‖a - y‖⁻¹ ^ 2) ≤ ∫⁻ (a : Space), p a + q (a - y)
    refine lintegral_mono fun a => ?_
    --> a : Space  ⊢ p a * ENNReal.ofReal (‖a - y‖⁻¹ ^ 2) ≤ p a + q (a - y)
    simp only [p, q]
    --> ⊢ ENNReal.ofReal (rexp (-(β / 2) * ‖a‖ ^ 2)) * ENNReal.ofReal (‖a - y‖⁻¹ ^ 2) ≤ ENNReal.ofReal (rexp (-(β / 2) * ‖a‖ ^ 2)) + ENNReal.ofReal (rexp 1 * (‖a - y‖ ^ 0 / ‖a - y‖ ^ 2 * rexp (-1 * ‖a - y‖ ^ 2)))
    rw [← ENNReal.ofReal_mul (by positivity), ← ENNReal.ofReal_add (by positivity) (by positivity)]
    --> ⊢ ENNReal.ofReal (rexp (-(β / 2) * ‖a‖ ^ 2) * ‖a - y‖⁻¹ ^ 2) ≤ ENNReal.ofReal (rexp (-(β / 2) * ‖a‖ ^ 2) + rexp 1 * …)
    apply ENNReal.ofReal_le_ofReal
    --> ⊢ rexp (-(β / 2) * ‖a‖ ^ 2) * ‖a - y‖⁻¹ ^ 2 ≤ rexp (-(β / 2) * ‖a‖ ^ 2) + …
    have h0 := norm_nonneg (a - y)
    --> h0 : 0 ≤ ‖a - y‖
    rcases le_total ‖a - y‖ 1 with h | h
    --> h : ‖a - y‖ ≤ 1
    · refine le_add_of_nonneg_of_le (by positivity) ?_
      --> ⊢ rexp (-(β / 2) * ‖a‖ ^ 2) * ‖a - y‖⁻¹ ^ 2 ≤ rexp 1 * (‖a - y‖ ^ 0 / ‖a - y‖ ^ 2 * rexp (-1 * ‖a - y‖ ^ 2))
      calc _ ≤ exp (1 + -1 * ‖a - y‖ ^ 2) * ‖a - y‖⁻¹ ^ 2 := by
            gcongr; /-> ⊢ -(β / 2) * ‖a‖ ^ 2 ≤ 1 + -1 * ‖a - y‖ ^ 2 -/ nlinarith [sq_nonneg ‖a‖]
        _ = _ := by rw [exp_add]; /-> ⊢ rexp 1 * rexp (-1 * ‖a - y‖ ^ 2) * ‖a - y‖⁻¹ ^ 2 = … -/ ring
    --> h : 1 ≤ ‖a - y‖
    · exact le_add_of_le_of_nonneg (mul_le_of_le_one_right (by positivity)
        (pow_le_one₀ (by positivity) (inv_le_one_of_one_le₀ h))) (by positivity)
  have fin := this.trans_le (lintegral_mono fun x : X N => mul_le_mul' le_rfl (b (x j)))
  --> fin : (∫⁻ (a : Space), p a) * ∫⁻ (x : X N), ENNReal.ofReal (wt β x) * ENNReal.ofReal (‖x i - x j‖⁻¹ ^ 2) ≤ ∫⁻ (a : X N), ENNReal.ofReal (wt β a) * ((∫⁻ (a : Space), p a) + ∫⁻ (a : Space), q a)
  rw [lintegral_mul_const _ (by fun_prop)] at fin
  --> fin : … ≤ (∫⁻ (a : X N), ENNReal.ofReal (wt β a)) * …
  replace fin := fin.trans_lt (ENNReal.mul_lt_top (wt_int hβ).lintegral_lt_top
    (ENNReal.add_lt_top.2 ⟨h2.lintegral_lt_top, (h1.const_mul _).lintegral_lt_top⟩))
  --> fin : (∫⁻ (a : Space), p a) * ∫⁻ (x : X N), ENNReal.ofReal (wt β x) * ENNReal.ofReal (‖x i - x j‖⁻¹ ^ 2) < ∞
  refine ⟨by fun_prop, (hasFiniteIntegral_iff_ofReal (.of_forall fun x => by
    --> x : X N  ⊢ 0 x ≤ ‖x i - x j‖⁻¹ ^ 2 * wt β x
    have := wt_pos β x; positivity)).2 ?_⟩
  --> ⊢ ∫⁻ (a : X N), ENNReal.ofReal (‖a i - a j‖⁻¹ ^ 2 * wt β a) < ∞
  simp_rw [mul_comm _ (wt β _), ENNReal.ofReal_mul (wt_pos β _).le]
  --> ⊢ ∫⁻ (a : X N), ENNReal.ofReal (wt β a) * ENNReal.ofReal (‖a i - a j‖⁻¹ ^ 2) < ∞
  refine ENNReal.lt_top_of_mul_ne_top_right fin.ne ?_
  --> ⊢ ∫⁻ (a : Space), p a ≠ 0
  rw [← ofReal_integral_eq_lintegral_ofReal h2 (.of_forall fun _ => (exp_pos _).le)]
  --> ⊢ ENNReal.ofReal (∫ (x : Space), rexp (-(β / 2) * ‖x‖ ^ 2)) ≠ 0
  exact (ENNReal.ofReal_pos.2 (integral_exp_pos h2)).ne'

section
variable {E : Type} [NormedAddCommGroup E]

/-- Growing more slowly than every inverse Gaussian. -/
@[fun_prop] def Tm (f : X N → E) : Prop :=
  AEStronglyMeasurable f volume ∧ ∀ ε > 0, ∃ C, ∀ x, ‖f x‖ ≤ C * exp (ε * dot x x)

lemma Tm.of_bound {f : X N → E} (h : AEStronglyMeasurable f volume) (C) (b : ∀ x, ‖f x‖ ≤ C) : Tm f :=
  ⟨h, fun ε hε => ⟨C, fun x => (b x).trans (le_mul_of_one_le_right ((norm_nonneg _).trans (b x))
    (one_le_exp (mul_nonneg hε.le (dot_nonneg x))))⟩⟩
@[fun_prop] lemma Tm.const (c : E) : Tm fun _ : X N => c := .of_bound (by fun_prop) _ fun _ => le_rfl
@[fun_prop] lemma Tm.add {f g : X N → E} (hf : Tm f) (hg : Tm g) : Tm fun x => f x + g x := by
  refine ⟨hf.1.add hg.1, fun ε hε => ?_⟩
  --> ε : ℝ;  hε : ε > 0  ⊢ ∃ C, ∀ (x : X N), ‖(fun x => f x + g x) x‖ ≤ C * rexp (ε * dot x x)
  obtain ⟨C, h⟩ := hf.2 ε hε
  --> C : ℝ;  h : ∀ (x : X N), ‖f x‖ ≤ C * rexp (ε * dot x x)
  obtain ⟨D, k⟩ := hg.2 ε hε
  --> D : ℝ;  k : ∀ (x : X N), ‖g x‖ ≤ D * rexp (ε * dot x x)
  exact ⟨C + D, fun x => by linarith [h x, k x, norm_add_le (f x) (g x)]⟩
@[fun_prop] lemma Tm.neg {f : X N → E} (hf : Tm f) : Tm fun x => -f x := ⟨hf.1.neg, by simpa using hf.2⟩
@[fun_prop] lemma Tm.norm {f : X N → E} (hf : Tm f) : Tm fun x => ‖f x‖ := ⟨hf.1.norm, by simpa using hf.2⟩
@[fun_prop] lemma Tm.sub {f g : X N → E} (hf : Tm f) (hg : Tm g) : Tm fun x => f x - g x := by
  simpa [sub_eq_add_neg] using hf.add hg.neg
@[fun_prop] lemma Tm.smul [NormedSpace ℝ E] {f : X N → ℝ} {g : X N → E} (hf : Tm f) (hg : Tm g) :
    Tm fun x => f x • g x := by
  refine ⟨hf.1.smul hg.1, fun ε hε => ?_⟩
  --> ε : ℝ;  hε : ε > 0  ⊢ ∃ C, ∀ (x : X N), ‖(fun x => f x • g x) x‖ ≤ C * rexp (ε * dot x x)
  obtain ⟨C, h⟩ := hf.2 _ (half_pos hε)
  --> C : ℝ;  h : ∀ (x : X N), ‖f x‖ ≤ C * rexp (ε / 2 * dot x x)
  obtain ⟨D, k⟩ := hg.2 _ (half_pos hε)
  --> D : ℝ;  k : ∀ (x : X N), ‖g x‖ ≤ D * rexp (ε / 2 * dot x x)
  refine ⟨C * D, fun x => ?_⟩
  --> x : X N  ⊢ ‖(fun x => f x • g x) x‖ ≤ C * D * rexp (ε * dot x x)
  rw [norm_smul]
  --> ⊢ ‖f x‖ * ‖g x‖ ≤ C * D * rexp (ε * dot x x)
  refine (mul_le_mul (h x) (k x) (norm_nonneg _) ((norm_nonneg _).trans (h x))).trans_eq ?_
  --> ⊢ C * rexp (ε / 2 * dot x x) * (D * rexp (ε / 2 * dot x x)) = C * D * rexp (ε * dot x x)
  rw [mul_mul_mul_comm, ← exp_add]; /-> ⊢ C * D * rexp (ε / 2 * dot x x + ε / 2 * dot x x) = C * D * rexp (ε * dot x x) -/ ring_nf
@[fun_prop] lemma Tm.mul {f g : X N → ℝ} (hf : Tm f) (hg : Tm g) : Tm fun x => f x * g x := hf.smul hg
@[fun_prop] lemma Tm.div {f : X N → ℝ} (hf : Tm f) (c : ℝ) : Tm fun x => f x / c := hf.mul (.const _)
@[fun_prop] lemma Tm.pow {f : X N → ℝ} (hf : Tm f) (n : ℕ) : Tm fun x => f x ^ n := by
  induction n with
  --> ⊢ Tm fun x => f x ^ 0
  | zero => simpa using Tm.const (1 : ℝ)
  --> h : Tm fun x => f x ^ n  ⊢ Tm fun x => f x ^ (n + 1)
  | succ n h => exact h.mul hf
@[fun_prop] lemma Tm.inner {f g : X N → Space} (hf : Tm f) (hg : Tm g) : Tm fun x => ⟪f x, g x⟫ :=
  ⟨hf.1.inner hg.1, fun ε hε => ((hf.norm.mul hg.norm).2 ε hε).imp fun C h x =>
    (norm_inner_le_norm _ _).trans (by simpa using h x)⟩
@[fun_prop] lemma Tm.sum {ι : Type} (s : Finset ι) {f : ι → X N → E} (hf : ∀ i, Tm (f i)) :
    Tm fun x => ∑ i ∈ s, f i x := by
  induction s using Finset.cons_induction with
  --> ⊢ Tm fun x => ∑ i ∈ ∅, f i x
  | empty => simpa using Tm.const (0 : E)
  --> a : ι;  h✝ : a ∉ s;  h : Tm fun x => ∑ i ∈ s, f i x  ⊢ Tm fun x => ∑ i ∈ cons a s h✝, f i x
  | cons a s _ h => simpa only [sum_cons] using (hf a).add h
@[fun_prop] lemma Tm.coord (i : Fin N) : Tm fun x : X N => x i := by
  refine ⟨(continuous_apply i).aestronglyMeasurable, fun ε hε => ⟨1 + ε⁻¹, fun x => ?_⟩⟩
  --> ε : ℝ;  hε : ε > 0;  x : X N  ⊢ ‖(fun x => x i) x‖ ≤ (1 + ε⁻¹) * rexp (ε * dot x x)
  have : ‖x i‖ ^ 2 ≤ dot x x := by
    rw [dot_self]; /-> ⊢ ‖x i‖ ^ 2 ≤ ∑ i, ‖x i‖ ^ 2 -/ exact single_le_sum (f := fun i => ‖x i‖ ^ 2) (fun _ _ => by positivity) (mem_univ i)
  have h := dot_nonneg x
  --> h : 0 ≤ dot x x
  calc ‖x i‖ ≤ 1 + dot x x + 0 := by nlinarith
    _ ≤ 1 + dot x x + (ε⁻¹ + ε * dot x x) := by gcongr; /-> ⊢ 0 ≤ ε⁻¹ + ε * dot x x -/ positivity
    _ = (1 + ε⁻¹) * (ε * dot x x + 1) := by field_simp; /-> ⊢ (1 + dot x x) * ε + (1 + dot x x * ε ^ 2) = (ε + 1) * (dot x x * ε + 1) -/ ring
    _ ≤ _ := by gcongr; /-> ⊢ ε * dot x x + 1 ≤ rexp (ε * dot x x) -/ exact add_one_le_exp _
end

/-- Integrable against the Gaussian weight. -/
def In (β : ℝ) (f : X N → ℝ) : Prop := Integrable fun x => f x * wt β x

lemma Tm.in_mul {β : ℝ} (hβ : 0 < β) {f g : X N → ℝ} (hf : Tm f) (hg : In (β / 2) g) :
    In β fun x => f x * g x := by
  obtain ⟨C, h⟩ := hf.2 (β / 2 / 2) (by positivity)
  --> C : ℝ;  h : ∀ (x : X N), ‖f x‖ ≤ C * rexp (β / 2 / 2 * dot x x)
  refine (Integrable.bdd_mul hg (hf.1.mul (wt_cont (β / 2)).aestronglyMeasurable) (c := C)
    (.of_forall fun x => ?_)).congr (.of_forall fun x => ?_)
  --> x : X N  ⊢ ‖(f * wt (β / 2)) x‖ ≤ C
  · simpa [wt, exp_neg, mul_inv_le_iff₀ (exp_pos _)] using h x
  --> x : X N
  --> ⊢ (fun x => (f * wt (β / 2)) x * (g x * wt (β / 2) x)) x = (fun x => (fun x => f x * g x) x * wt β x) x
  · simp only [wt, Pi.mul_apply]; rw [mul_mul_mul_comm, ← exp_add]; /-> ⊢ f x * g x * rexp (-(β / 2 / 2) * dot x x + -(β / 2 / 2) * dot x x) = f x * g x * rexp (-(β / 2) * dot x x) -/ ring_nf

lemma Tm.in0 {β : ℝ} {f : X N → ℝ} (hf : Tm f) (hβ : 0 < β) : In β f := by
  simpa using hf.in_mul hβ (g := fun _ => 1) (by simpa [In] using wt_int (half_pos hβ))

/-- No two particles coincide. -/
def Good (x : X N) : Prop := ∀ i j, i ≠ j → x i - x j ≠ 0

lemma ae_coord (k : Fin 3) : ∀ᵐ x : X N, ∀ i j, i ≠ j → x i k ≠ x j k := by
  simp only [ae_all_iff]
  --> ⊢ ∀ (i i_1 : Fin N), i ≠ i_1 → ∀ᵐ (a : X N), (a i).ofLp k ≠ (a i_1).ofLp k
  intro i j h
  --> i j : Fin N;  h : i ≠ j  ⊢ ∀ᵐ (a : X N), (a i).ofLp k ≠ (a j).ofLp k
  let l : X N →ₗ[ℝ] ℝ := ⟨⟨fun x => x i k - x j k, by intros; simp; ring⟩, by intros; simp; /-> m✝ : ℝ;  x✝ : X N  ⊢ m✝ * (x✝ i).ofLp k - m✝ * (x✝ j).ofLp k = m✝ * ((x✝ i).ofLp k - (x✝ j).ofLp k) -/ ring⟩
  have := Measure.addHaar_submodule volume (LinearMap.ker l) (fun e => by
    --> e : l.ker = ⊤  ⊢ False
    have : Pi.single i (EuclideanSpace.single k 1) ∈ LinearMap.ker l := e ▸ trivial
    simp [l, h] at this)
  --> this : volume ↑l.ker = 0
  filter_upwards [measure_eq_zero_iff_ae_notMem.1 this] with x hx
  --> x : X N;  hx : x ∉ ↑l.ker  ⊢ (x i).ofLp k ≠ (x j).ofLp k
  simpa [l, sub_eq_zero] using hx

lemma ae_good : ∀ᵐ x : X N, Good x := by
  filter_upwards [ae_coord 0] with x h i j n e
  --> x : X N;  h : ∀ (i j : Fin N), i ≠ j → (x i).ofLp 0 ≠ (x j).ofLp 0;  i j : Fin N;  n : i ≠ j
  --> e : x i - x j = 0  ⊢ False
  exact h i j n (by rw [sub_eq_zero.1 e])

lemma In.congr {β : ℝ} {f g : X N → ℝ} (h : In β f) (e : ∀ x, Good x → f x = g x) : In β g :=
  Integrable.congr h (ae_good.mono fun x hx => by simp [e x hx])
lemma In.add {β : ℝ} {f g : X N → ℝ} (h : In β f) (k : In β g) : In β fun x => f x + g x := by
  simp only [In, add_mul]; /-> ⊢ Integrable (fun x => f x * wt β x + g x * wt β x) volume -/ exact Integrable.add h k
lemma Tm.in2 {β : ℝ} {f : X N → ℝ} (hf : Tm f) (hβ : 0 < β) (i j : Fin N) :
    In β fun x => f x / ‖x i - x j‖ ^ 2 :=
  (hf.in_mul hβ (hardy_int (half_pos hβ) i j)).congr fun x _ => by ring
lemma Tm.in1 {β : ℝ} {f : X N → ℝ} (hf : Tm f) (hβ : 0 < β) (i j : Fin N) :
    In β fun x => f x / ‖x i - x j‖ :=
  (Tm.in2 (f := fun x => f x * ‖x i - x j‖) (by fun_prop) hβ i j).congr fun x _ => by field_simp

/-- The weighted integral of `f` exists and is `r`. -/
structure HasE (β : ℝ) (f : X N → ℝ) (r : ℝ) : Prop where
  int : In β f
  eq : ∫ x, f x * wt β x = r

def Ex (β : ℝ) (f : X N → ℝ) : ℝ := ∫ x, f x * wt β x

section
variable {β r s : ℝ} {f g : X N → ℝ}
lemma In.hasE (h : In β f) : HasE β f (Ex β f) := ⟨h, rfl⟩
lemma HasE.add (h : HasE β f r) (k : HasE β g s) : HasE β (fun x => f x + g x) (r + s) :=
  ⟨h.1.add k.1, by simp only [add_mul]; /-> ⊢ ∫ (x : X N), f x * wt β x + g x * wt β x = r + s -/ rw [integral_add h.1 k.1, h.2, k.2]⟩
lemma HasE.mul (h : HasE β f r) (c : ℝ) : HasE β (fun x => c * f x) (c * r) :=
  ⟨by simp only [In, mul_assoc]; exact Integrable.const_mul h.1 c, by
    --> ⊢ ∫ (x : X N), c * f x * wt β x = c * r
    simp only [mul_assoc, integral_const_mul, h.2]⟩
lemma HasE.congr (h : HasE β f r) (e : ∀ x, Good x → f x = g x) (e' : r = s) : HasE β g s :=
  ⟨h.1.congr e, by rw [← e', ← h.2]; /-> ⊢ ∫ (x : X N), g x * wt β x = ∫ (x : X N), f x * wt β x -/ exact integral_congr_ae (ae_good.mono fun x hx => by simp [e x hx])⟩
lemma HasE.sub (h : HasE β f r) (k : HasE β g s) : HasE β (fun x => f x - g x) (r - s) :=
  (h.add (k.mul (-1))).congr (fun _ _ => by ring) (by ring)
lemma HasE.zero : HasE β (fun _ : X N => 0) 0 := ⟨by simp [In], by simp⟩
lemma HasE.sum {ι : Type} (t : Finset ι) {f : ι → X N → ℝ} {r : ι → ℝ} (h : ∀ i ∈ t, HasE β (f i) (r i)) :
    HasE β (fun x => ∑ i ∈ t, f i x) (∑ i ∈ t, r i) := by
  induction t using Finset.cons_induction with
  --> h : ∀ i ∈ ∅, HasE β (f i) (r i)  ⊢ HasE β (fun x => ∑ i ∈ ∅, f i x) (∑ i ∈ ∅, r i)
  | empty => simpa using HasE.zero
  --> a : ι;  s : Finset ι;  h✝ : a ∉ s
  --> k : (∀ i ∈ s, HasE β (f i) (r i)) → HasE β (fun x => ∑ i ∈ s, f i x) (∑ i ∈ s, r i)
  --> h : ∀ i ∈ cons a s h✝, HasE β (f i) (r i)
  --> ⊢ HasE β (fun x => ∑ i ∈ cons a s h✝, f i x) (∑ i ∈ cons a s h✝, r i)
  | cons a s _ k => simpa only [sum_cons] using (h a (by simp)).add (k fun i hi => h i (by simp [hi]))
lemma HasE.le (h : HasE β f r) (k : HasE β g s) (e : ∀ x, Good x → f x ≤ g x) : r ≤ s := by
  rw [← h.2, ← k.2]
  --> ⊢ ∫ (x : X N), f x * wt β x ≤ ∫ (x : X N), g x * wt β x
  exact integral_mono_ae h.1 k.1 (ae_good.mono fun x hx => mul_le_mul_of_nonneg_right (e x hx) (wt_pos _ _).le)
lemma Ex_nonneg (h : ∀ x, 0 ≤ f x) : 0 ≤ Ex β f := integral_nonneg fun x => mul_nonneg (h x) (wt_pos _ _).le
end

lemma exp_quad_deriv (a b c : ℝ) : HasDerivAt (fun t => exp (a + b * t + c * t ^ 2)) (b * exp a) 0 :=
  ((((hasDerivAt_id' (0 : ℝ)).const_mul b).const_add a).fun_add
    ((hasDerivAt_pow 2 (0 : ℝ)).const_mul c)).exp.congr_deriv (by simp [mul_comm])

/-- Integration by parts, for a function that is differentiable along almost every line. -/
lemma ibp_on {β : ℝ} {f f' : X N → ℝ} {v : X N} (S : Set (X N)) (hS : ∀ᵐ x, x ∈ S)
    (hv : ∀ x (t : ℝ), x + t • v ∈ S ↔ x ∈ S) (h0 : In β f) (h1 : In β f')
    (h2 : In β fun x => f x * dot x v)
    (hd : ∀ x ∈ S, HasDerivAt (fun t : ℝ => f (x + t • v)) (f' x) 0) :
    HasE β (fun x => f' x - β * (f x * dot x v)) 0 := by
  have e (g k : X N → ℝ) : (fun x => g x * k x) =ᵐ[volume] fun x => S.indicator g x * k x :=
    hS.mono fun x hx => by simp [hx]
  have e2 : (fun x => -β * (f x * dot x v * wt β x)) =ᵐ[volume]
      fun x => S.indicator f x * (-β * dot x v * wt β x) := hS.mono fun x hx => by simp [hx]; /-> x : X N;  hx : x ∈ S  ⊢ β * (f x * dot x v * wt β x) = f x * (β * dot x v * wt β x) -/ ring
  have := integral_bilinear_hasLineDerivAt_right_eq_neg_left_of_integrable (μ := volume)
    (B := ContinuousLinearMap.mul ℝ ℝ) (f := S.indicator f) (f' := S.indicator f') (g := wt β)
    (g' := fun x => -β * dot x v * wt β x) (v := v) (Integrable.congr h1 (e _ _))
    ((Integrable.const_mul h2 (-β)).congr e2) (Integrable.congr h0 (e _ _))
    (fun x _ => by
      --> x : X N;  x✝ : x ∈ tsupport (wt β)  ⊢ HasLineDerivAt ℝ (S.indicator f) (S.indicator f' x) x v
      by_cases hx : x ∈ S
      --> hx : x ∈ S
      · simpa [HasLineDerivAt, hv, hx] using hd x hx
      --> hx : x ∉ S
      · simpa [HasLineDerivAt, hv, hx] using hasDerivAt_const (0 : ℝ) (0 : ℝ))
    (fun x _ => (exp_quad_deriv (-(β / 2) * dot x x) (-β * dot x v) (-(β / 2) * dot v v)).congr_of_eventuallyEq
      (.of_forall fun t => by simp [wt, dot_comm v x]; /-> x : X N;  x✝ : x ∈ tsupport (S.indicator f);  t : ℝ  ⊢ -(β / 2 * (dot x x + t * dot x v + t * (dot x v + t * dot v v))) = -(β / 2 * dot x x) + -(β * dot x v * t) + -(β / 2 * dot v v * t ^ 2) -/ ring))
  --> this : ∫ (x : X N), ((ContinuousLinearMap.mul ℝ ℝ) (S.indicator f x)) (-β * dot x v * wt β x) = -∫ (x : X N), ((ContinuousLinearMap.mul ℝ ℝ) (S.indicator f' x)) (wt β x)
  simp only [ContinuousLinearMap.mul_apply'] at this
  --> this : ∫ (x : X N), S.indicator f x * (-β * dot x v * wt β x) = -∫ (x : X N), S.indicator f' x * wt β x
  rw [← integral_congr_ae e2, ← integral_congr_ae (e _ _), integral_const_mul] at this
  --> this : -β * ∫ (a : X N), f a * dot a v * wt β a = -∫ (a : X N), f' a * wt β a
  exact (h1.hasE.sub (h2.hasE.mul β)).congr (fun _ _ => rfl) (by unfold Ex; /-> ⊢ (∫ (x : X N), f' x * wt β x) - β * ∫ (x : X N), (fun x => f x * dot x v) x * wt β x = 0 -/ linarith)

@[fun_prop] lemma Tm.dotc (v : X N) : Tm fun x : X N => dot x v := by unfold dot; /-> ⊢ Tm fun x => ∑ i, ⟪x i, v i⟫ -/ fun_prop

lemma ibp {β : ℝ} (hβ : 0 < β) {f f' : X N → ℝ} {v : X N} (h0 : Tm f) (h1 : Tm f')
    (hd : ∀ x, HasDerivAt (fun t : ℝ => f (x + t • v)) (f' x) 0) :
    HasE β (fun x => f' x - β * (f x * dot x v)) 0 :=
  ibp_on Set.univ (by simp) (by simp) (h0.in0 hβ) (h1.in0 hβ) ((h0.mul (.dotc v)).in0 hβ) fun x _ => hd x

lemma integral_perm (σ : Equiv.Perm (Fin N)) (f : X N → ℝ) : ∫ x : X N, f (x ∘ σ) = ∫ x, f x :=
  (volume_preserving_arrowCongr' σ.symm (MeasurableEquiv.refl Space) (.id _)).integral_comp' f

lemma wt_perm (σ : Equiv.Perm (Fin N)) (β : ℝ) (x : X N) : wt β (x ∘ σ) = wt β x := by
  simp only [wt_prod]; /-> ⊢ ∏ i, rexp (-(β / 2) * ‖(x ∘ ⇑σ) i‖ ^ 2) = ∏ i, rexp (-(β / 2) * ‖x i‖ ^ 2) -/ exact Equiv.prod_comp σ fun i => exp (-(β / 2) * ‖x i‖ ^ 2)

/-! ## 2. Network Gaussians, and the cone that imaginary time preserves -/

abbrev Mat (N : ℕ) := Matrix (Fin N) (Fin N) ℝ

def act (A : Mat N) (x : X N) : X N := fun i => ∑ j, A i j • x j

lemma act_add (A : Mat N) (x y : X N) : act A (x + y) = act A x + act A y := by
  funext i; /-> i : Fin N  ⊢ act A (x + y) i = (act A x + act A y) i -/ simp [act, sum_add_distrib]
lemma act_smul (A : Mat N) (c : ℝ) (x : X N) : act A (c • x) = c • act A x := by
  funext i; /-> i : Fin N  ⊢ act A (c • x) i = (c • act A x) i -/ simp [act, smul_sum, smul_comm c]
lemma add_act (A B : Mat N) (x : X N) : act (A + B) x = act A x + act B x := by
  funext i; /-> i : Fin N  ⊢ act (A + B) x i = (act A x + act B x) i -/ simp [act, sum_add_distrib, add_smul]
lemma sub_act (A B : Mat N) (x : X N) : act (A - B) x = act A x - act B x := by
  funext i; /-> i : Fin N  ⊢ act (A - B) x i = (act A x - act B x) i -/ simp [act, sub_smul]
lemma smul_act (A : Mat N) (c : ℝ) (x : X N) : act (c • A) x = c • act A x := by
  funext i; /-> i : Fin N  ⊢ act (c • A) x i = (c • act A x) i -/ simp [act, smul_sum, mul_smul]
lemma one_act (x : X N) : act 1 x = x := by funext i; /-> i : Fin N  ⊢ act 1 x i = x i -/ simp [act, Matrix.one_apply]
lemma mul_act (A B : Mat N) (x : X N) : act (A * B) x = act A (act B x) := by
  funext i; simp only [act, Matrix.mul_apply, smul_sum, sum_smul, mul_smul]; /-> i : Fin N  ⊢ ∑ j, ∑ x_1, A i x_1 • B x_1 j • x j = ∑ j, ∑ x_1, A i j • B j x_1 • x x_1 -/ exact sum_comm

/-- The Laplacian of a network with nonnegative conductances. -/
structure Lap (A : Mat N) : Prop where
  symm : ∀ i j, A i j = A j i
  row : ∀ i, ∑ j, A i j = 0
  off : ∀ i j, i ≠ j → A i j ≤ 0

section
variable {A : Mat N} {β : ℝ}

lemma Lap.comm (h : Lap A) (x y : X N) : dot x (act A y) = dot y (act A x) := by
  simp only [dot, act, inner_sum, inner_smul_right]
  --> ⊢ ∑ i, ∑ x_1, A i x_1 * ⟪x i, y x_1⟫ = ∑ i, ∑ x_1, A i x_1 * ⟪y i, x x_1⟫
  rw [sum_comm]
  --> ⊢ ∑ y_1, ∑ x_1, A x_1 y_1 * ⟪x x_1, y y_1⟫ = ∑ i, ∑ x_1, A i x_1 * ⟪y i, x x_1⟫
  exact sum_congr rfl fun i _ => sum_congr rfl fun j _ => by rw [h.symm, real_inner_comm]

lemma Lap.nonneg (h : Lap A) (x : X N) : 0 ≤ dot x (act A x) := by
  have a : ∑ i, ∑ j, A i j * ‖x i‖ ^ 2 = 0 := by simp [← sum_mul, h.row]
  have b : ∑ i, ∑ j, A j i * ‖x j‖ ^ 2 = 0 := sum_comm.trans a
  have c : ∑ i, ∑ j, (A i j * ‖x i‖ ^ 2 + A j i * ‖x j‖ ^ 2) ≤ 2 * dot x (act A x) := by
    simp only [dot, act, inner_sum, inner_smul_right, mul_sum]
    --> ⊢ ∑ i, ∑ j, (A i j * ‖x i‖ ^ 2 + A j i * ‖x j‖ ^ 2) ≤ ∑ x_1, ∑ i, 2 * (A x_1 i * ⟪x x_1, x i⟫)
    refine sum_le_sum fun i _ => sum_le_sum fun j _ => ?_
    --> i : Fin N;  x✝¹ : i ∈ univ;  j : Fin N;  x✝ : j ∈ univ
    --> ⊢ A i j * ‖x i‖ ^ 2 + A j i * ‖x j‖ ^ 2 ≤ 2 * (A i j * ⟪x i, x j⟫)
    by_cases e : i = j
    --> e : i = j
    · simp [e, two_mul]
    --> e : ¬i = j
    · have := mul_nonpos_of_nonpos_of_nonneg (h.off i j e) (sq_nonneg ‖x i - x j‖)
      --> this : A i j * ‖x i - x j‖ ^ 2 ≤ 0
      rw [norm_sub_sq_real] at this; rw [h.symm j i]; /-> this : A i j * (‖x i‖ ^ 2 - 2 * ⟪x i, x j⟫ + ‖x j‖ ^ 2) ≤ 0  ⊢ A i j * ‖x i‖ ^ 2 + A i j * ‖x j‖ ^ 2 ≤ 2 * (A i j * ⟪x i, x j⟫) -/ linarith
  simp only [sum_add_distrib] at c; /-> c : ∑ x_1, ∑ x_2, A x_1 x_2 * ‖x x_1‖ ^ 2 + ∑ x_1, ∑ x_2, A x_2 x_1 * ‖x x_2‖ ^ 2 ≤ 2 * dot x (act A x) -/ linarith

/-- The maximum principle. -/
lemma Lap.max (h : Lap A) {v : Fin N → ℝ} {k} (m : ∀ j, v j ≤ v k) : 0 ≤ ∑ j, A k j * v j := by
  calc 0 = ∑ j, A k j * v k := by simp [← sum_mul, h.row]
    _ ≤ _ := sum_le_sum fun j _ => by
      --> j : Fin N;  x✝ : j ∈ univ  ⊢ A k j * v k ≤ A k j * v j
      by_cases e : k = j
      --> e : k = j
      · rw [e]
      --> e : ¬k = j
      · exact mul_le_mul_of_nonpos_left (m j) (h.off _ _ e)

lemma Lap.mono (h : Lap A) (hβ : 0 < β) (v : Fin N → ℝ) (m : ∀ k, ∑ j, A k j * v j + β * v k ≤ 0) (i) :
    v i ≤ 0 := by
  have : Nonempty (Fin N) := ⟨i⟩
  obtain ⟨k, hk⟩ := Finite.exists_max v
  --> k : Fin N;  hk : ∀ (x : Fin N), v x ≤ v k
  nlinarith [h.max hk, m k, hk i]

lemma Lap.total (h : Lap A) (v : Fin N → ℝ) : ∑ k, (∑ j, A k j * v j + β * v k) = β * ∑ k, v k := by
  rw [sum_add_distrib, sum_comm, mul_sum, sum_eq_zero fun j _ => by simp [← sum_mul, h.symm _ j, h.row], zero_add]

lemma Lap.inv (h : Lap A) (hβ : 0 < β) : ∃ C : Mat N, (A + β • 1) * C = 1 ∧ (∀ i j, C i j = C j i) ∧
    ∀ k i, ∑ j, A k j * C j i + β * C k i = if k = i then 1 else 0 := by
  have e : (A + β • 1) * (A + β • 1)⁻¹ = 1 := by
    refine Matrix.mul_nonsing_inv _ (isUnit_iff_ne_zero.2 fun d => ?_)
    --> d : Matrix.det (A + β • 1) = 0  ⊢ False
    obtain ⟨v, n, e⟩ := Matrix.exists_mulVec_eq_zero_iff.2 d
    --> v : Fin N → ℝ;  n : v ≠ 0;  e : Matrix.mulVec (A + β • 1) v = 0
    rw [Matrix.add_mulVec, Matrix.smul_mulVec, Matrix.one_mulVec] at e
    --> e : Matrix.mulVec A v + β • v = 0
    have e' (k) : ∑ j, A k j * v j + β * v k = 0 := congrFun e k
    exact n (funext fun i => le_antisymm (h.mono hβ v (fun k => (e' k).le) i)
      (neg_nonpos.1 (h.mono hβ (-v) (fun k => by simp; linarith [e' k]) i)))
  refine ⟨_, e, fun i j => ?_, fun k i => ?_⟩
  --> i j : Fin N  ⊢ (A + β • 1)⁻¹ i j = (A + β • 1)⁻¹ j i
  · exact (((Matrix.IsSymm.ext fun i j => h.symm j i).add (Matrix.isSymm_one.smul β)).inv).apply j i
  --> k i : Fin N  ⊢ ∑ j, A k j * (A + β • 1)⁻¹ j i + β * (A + β • 1)⁻¹ k i = if k = i then 1 else 0
  · rw [add_mul, smul_mul_assoc, one_mul] at e
    --> e : A * (A + β • 1)⁻¹ + β • (A + β • 1)⁻¹ = 1
    exact congrFun (congrFun e k) i
end

def gs (A : Mat N) (x : X N) : ℝ := exp (-(1 / 2) * dot x (act A x))

@[fun_prop] lemma gs_cont (A : Mat N) : Continuous (gs A) := by unfold gs act; /-> ⊢ Continuous fun x => rexp (-(1 / 2) * dot x fun i => ∑ j, A i j • x j) -/ fun_prop

/-- Positive combinations of network Gaussians. -/
inductive Mix : (X N → ℝ) → Prop
  | base {A : Mat N} {c : ℝ} : Lap A → 0 ≤ c → Mix fun x => c * gs A x
  | add {f g} : Mix f → Mix g → Mix fun x => f x + g x

/-- Bounded and measurable. -/
def Bd (f : X N → ℝ) : Prop := Measurable f ∧ ∃ C, ∀ x, ‖f x‖ ≤ C

def IsGrad (f : X N → ℝ) (G : X N → X N) : Prop :=
  (∀ i, Tm fun x => G x i) ∧ (∀ x, ∑ i, G x i = 0) ∧
    ∀ x v, HasDerivAt (fun t : ℝ => f (x + t • v)) (dot v (G x)) 0

section
variable {f g : X N → ℝ} {l : ℝ}

lemma Bd.tm (h : Bd f) : Tm f := h.2.elim (Tm.of_bound h.1.aestronglyMeasurable)
lemma Bd.const (c : ℝ) : Bd fun _ : X N => c := ⟨measurable_const, _, fun _ => le_rfl⟩
lemma Bd.mul (h : Bd f) (k : Bd g) : Bd fun x => f x * g x :=
  ⟨h.1.mul k.1, h.2.elim fun C a => k.2.elim fun D b => ⟨C * D, fun x => norm_mul_le_of_le (a x) (b x)⟩⟩
lemma Bd.shift (h : Bd f) (x : X N) : Bd fun z => f (x + z) :=
  ⟨h.1.comp (by fun_prop), h.2.imp fun _ a _ => a _⟩

lemma Mix.congr (h : Mix f) (e : ∀ x, f x = g x) : Mix g := funext e ▸ h
lemma Mix.one : Mix fun _ : X N => 1 :=
  (Mix.base (A := 0) ⟨by simp, by simp, by simp⟩ zero_le_one).congr (by simp [gs, act, dot])
lemma Mix.mul (h : Mix f) (k : Mix g) : Mix fun x => f x * g x := by
  induction h with
  --> a✝¹ : Mix f✝;  a✝ : Mix g✝;  a : Mix fun x => f✝ x * g x;  b : Mix fun x => g✝ x * g x
  --> ⊢ Mix fun x => (fun x => f✝ x + g✝ x) x * g x
  | add _ _ a b => exact (a.add b).congr fun x => by ring
  --> A : Mat N;  c : ℝ;  a : Lap A;  p : 0 ≤ c  ⊢ Mix fun x => (fun x => c * gs A x) x * g x
  | @base A c a p => induction k with
    --> a✝¹ : Mix f✝;  a✝ : Mix g✝;  a : Mix fun x => (fun x => c * gs A x) x * f✝ x
    --> b : Mix fun x => (fun x => c * gs A x) x * g✝ x
    --> ⊢ Mix fun x => (fun x => c * gs A x) x * (fun x => f✝ x + g✝ x) x
    | add _ _ a b => exact (a.add b).congr fun x => by ring
    | @base B d b q =>
      --> B : Mat N;  d : ℝ;  b : Lap B;  q : 0 ≤ d
      --> ⊢ Mix fun x => (fun x => c * gs A x) x * (fun x => d * gs B x) x
      refine (Mix.base (A := A + B) ⟨fun i j => by simp [a.symm i, b.symm i],
        by simp [sum_add_distrib, a.row, b.row], fun i j n => add_nonpos (a.off i j n) (b.off i j n)⟩
        (mul_nonneg p q)).congr fun x => ?_
      --> x : X N  ⊢ c * d * gs (A + B) x = (fun x => c * gs A x) x * (fun x => d * gs B x) x
      simp only [gs, add_act, dot_add_r, mul_add, exp_add]; /-> ⊢ c * d * (rexp (-(1 / 2) * dot x (act A x)) * rexp (-(1 / 2) * dot x (act B x))) = c * rexp (-(1 / 2) * dot x (act A x)) * (d * rexp (-(1 / 2) * dot x (act B x))) -/ ring
lemma Mix.prod (s : Finset (Fin N)) {f : Fin N → X N → ℝ} (h : ∀ i, Mix (f i)) :
    Mix fun x => ∏ i ∈ s, f i x := by
  induction s using Finset.cons_induction with
  --> ⊢ Mix fun x => ∏ i ∈ ∅, f i x
  | empty => exact .one
  --> a : Fin N;  h✝ : a ∉ s;  k : Mix fun x => ∏ i ∈ s, f i x  ⊢ Mix fun x => ∏ i ∈ cons a s h✝, f i x
  | cons a s _ k => simpa only [prod_cons] using (h a).mul k
lemma Mix.nonneg (h : Mix f) (x) : 0 ≤ f x := by
  induction h with
  --> a✝¹ : Mix f✝;  a✝ : Mix g✝;  a : 0 ≤ f✝ x;  b : 0 ≤ g✝ x  ⊢ 0 ≤ (fun x => f✝ x + g✝ x) x
  | add _ _ a b => exact add_nonneg a b
  --> A✝ : Mat N;  c✝ : ℝ;  a : Lap A✝;  p : 0 ≤ c✝  ⊢ 0 ≤ (fun x => c✝ * gs A✝ x) x
  | base a p => exact mul_nonneg p (exp_pos _).le
lemma Mix.anti (h : Mix f) (x) {s t : ℝ} (e : s * s ≤ t * t) : f (t • x) ≤ f (s • x) := by
  induction h with
  --> a✝¹ : Mix f✝;  a✝ : Mix g✝;  a : f✝ (t • x) ≤ f✝ (s • x);  b : g✝ (t • x) ≤ g✝ (s • x)
  --> ⊢ (fun x => f✝ x + g✝ x) (t • x) ≤ (fun x => f✝ x + g✝ x) (s • x)
  | add _ _ a b => exact add_le_add a b
  | base a p =>
    --> A✝ : Mat N;  a : Lap A✝;  p : 0 ≤ c✝
    --> ⊢ (fun x => c✝ * gs A✝ x) (t • x) ≤ (fun x => c✝ * gs A✝ x) (s • x)
    refine mul_le_mul_of_nonneg_left (exp_le_exp.2 ?_) p
    --> ⊢ -(1 / 2) * dot (t • x) (act A✝ (t • x)) ≤ -(1 / 2) * dot (s • x) (act A✝ (s • x))
    simp only [act_smul, dot_smul_l, dot_smul_r]; /-> ⊢ -(1 / 2) * (t * (t * dot x (act A✝ x))) ≤ -(1 / 2) * (s * (s * dot x (act A✝ x))) -/ nlinarith [a.nonneg x]
lemma Mix.bd (h : Mix f) : Bd f := by
  refine ⟨?_, f 0, fun x => by simpa [abs_of_nonneg (h.nonneg x)] using h.anti x (s := 0) (t := 1) (by simp)⟩
  --> ⊢ Measurable f
  induction h with
  --> a✝¹ : Mix f✝;  a✝ : Mix g✝;  a : Measurable f✝;  b : Measurable g✝  ⊢ Measurable fun x => f✝ x + g✝ x
  | add _ _ a b => exact a.add b
  --> A✝ : Mat N;  c✝ : ℝ;  a : Lap A✝;  p : 0 ≤ c✝  ⊢ Measurable fun x => c✝ * gs A✝ x
  | base a p => fun_prop
lemma Mix.grad (h : Mix f) : ∃ G, IsGrad f G := by
  induction h with
  | add _ _ a b =>
    --> a✝¹ : Mix f✝;  a✝ : Mix g✝;  a : ∃ G, IsGrad f✝ G;  b : ∃ G, IsGrad g✝ G
    --> ⊢ ∃ G, IsGrad (fun x => f✝ x + g✝ x) G
    obtain ⟨G, a⟩ := a; obtain ⟨H, b⟩ := b
    --> G : X N → X N;  a : IsGrad f✝ G;  H : X N → X N;  b : IsGrad g✝ H
    exact ⟨fun x => G x + H x, fun i => (a.1 i).add (b.1 i), by simp [sum_add_distrib, a.2.1, b.2.1],
      fun x v => ((a.2.2 x v).fun_add (b.2.2 x v)).congr_deriv (by simp)⟩
  | @base A c a p =>
    --> A : Mat N;  c : ℝ;  a : Lap A;  p : 0 ≤ c  ⊢ ∃ G, IsGrad (fun x => c * gs A x) G
    refine ⟨fun x => -(c * gs A x) • act A x, fun i => (Mix.base a p).bd.tm.neg.smul (by unfold act; /-> i : Fin N  ⊢ Tm fun x => ∑ j, A i j • x j -/ fun_prop),
      fun x => ?_, fun x v => ?_⟩
    --> x : X N  ⊢ ∑ i, (fun x => -(c * gs A x) • act A x) x i = 0
    · simp only [Pi.smul_apply, ← smul_sum, act]
      --> ⊢ -(c * gs A x) • ∑ x_1, ∑ j, A x_1 j • x j = 0
      rw [sum_comm, sum_eq_zero fun j _ => by simp [← sum_smul, a.symm _ j, a.row], smul_zero]
    --> x v : X N
    --> ⊢ HasDerivAt (fun t => (fun x => c * gs A x) (x + t • v)) (dot v ((fun x => -(c * gs A x) • act A x) x)) 0
    · refine (((exp_quad_deriv (-(1 / 2) * dot x (act A x)) (-dot v (act A x))
        (-(1 / 2) * dot v (act A v))).const_mul c).congr_of_eventuallyEq (.of_forall fun t => ?_)).congr_deriv ?_
      --> t : ℝ
      --> ⊢ (fun x => c * gs A x) (x + t • v) = (fun y => c * rexp (-(1 / 2) * dot x (act A x) + -dot v (act A x) * y + -(1 / 2) * dot v (act A v) * y ^ 2)) t
      · simp only [gs, act_add, act_smul, dot_add_l, dot_add_r, dot_smul_l, dot_smul_r, a.comm x v]; /-> ⊢ c * rexp (-(1 / 2) * (dot x (act A x) + t * dot v (act A x) + t * (dot v (act A x) + t * dot v (act A v)))) = c * rexp (-(1 / 2) * dot x (act A x) + -dot v (act A x) * t + -(1 / 2) * dot v (act A v) * t ^ 2) -/ ring_nf
      --> ⊢ c * (-dot v (act A x) * rexp (-(1 / 2) * dot x (act A x))) = dot v ((fun x => -(c * gs A x) • act A x) x)
      · simp only [dot_smul_r, gs]; /-> ⊢ … = -(c * rexp (-(1 / 2) * dot x (act A x))) * dot v (act A x) -/ ring

/-- The coefficients of `x i - x j`. -/
def dip (i j k : Fin N) : ℝ := (if k = i then 1 else 0) - if k = j then 1 else 0

lemma dip_smul {E : Type} [AddCommGroup E] [Module ℝ E] (i j : Fin N) (x : Fin N → E) :
    ∑ k, dip i j k • x k = x i - x j := by simp [dip, sub_smul]
lemma dip_mul (i j : Fin N) (x : Fin N → ℝ) : ∑ k, dip i j k * x k = x i - x j := dip_smul i j x
lemma dot_dip (i j : Fin N) (x : X N) (z : Space) : dot x (fun k => dip i j k • z) = ⟪x i - x j, z⟫ := by
  simp only [dot, inner_smul_right, dip_mul, inner_sub_left]

lemma Mix.pair {c τ : ℝ} (hc : 0 ≤ c) (hτ : 0 < τ) (i j : Fin N) :
    Mix fun x : X N => c * exp (-τ * ‖x i - x j‖ ^ 2) := by
  refine (Mix.base (A := .of fun a b => dip i j a * (2 * τ * dip i j b)) ⟨fun a b => by simp; /-> a b : Fin N  ⊢ dip i j a * (2 * τ * dip i j b) = dip i j b * (2 * τ * dip i j a) -/ ring,
    fun a => by simp [← mul_sum, dip], fun a b n => ?_⟩ hc).congr fun x => ?_
  --> a b : Fin N;  n : a ≠ b  ⊢ Matrix.of (fun a b => dip i j a * (2 * τ * dip i j b)) a b ≤ 0
  · simp only [dip, Matrix.of_apply]; /-> ⊢ ((if a = i then 1 else 0) - if a = j then 1 else 0) * (2 * τ * ((if b = i then 1 else 0) - if b = j then 1 else 0)) ≤ 0 -/ split_ifs <;> first | linarith | omega
  --> x : X N
  --> ⊢ c * gs (Matrix.of fun a b => dip i j a * (2 * τ * dip i j b)) x = c * rexp (-τ * ‖x i - x j‖ ^ 2)
  · unfold gs act
    --> ⊢ c * rexp (-(1 / 2) * dot x fun i_1 => ∑ j_1, Matrix.of (fun a b => dip i j a * (2 * τ * dip i j b)) i_1 j_1 • x j_1) = c * rexp (-τ * ‖x i - x j‖ ^ 2)
    simp only [Matrix.of_apply, mul_smul, ← smul_sum, dip_smul, dot_dip, inner_smul_right, real_inner_self_eq_norm_sq]
    --> ⊢ c * rexp (-(1 / 2) * (2 * (τ * ‖x i - x j‖ ^ 2))) = c * rexp (-τ * ‖x i - x j‖ ^ 2)
    ring_nf

def Zc (N : ℕ) (l : ℝ) : ℝ := ∫ x : X N, wt l x
lemma Zc_pos (h : 0 < l) : 0 < Zc N l := integral_exp_pos (wt_int h)

/-- Free evolution for the imaginary time `1 / l`. -/
def heat (l : ℝ) (f : X N → ℝ) (x : X N) : ℝ := Ex l (fun z => f (x + z)) / Zc N l

lemma Bd.hasE (h : Bd f) (hl : 0 < l) (x) : HasE l (fun z => f (x + z)) (Zc N l * heat l f x) :=
  ((h.shift x).tm.in0 hl).hasE.congr (fun _ _ => rfl) (mul_div_cancel₀ _ (Zc_pos hl).ne').symm

/-- Free evolution is a star-mesh transformation of the network. -/
lemma Mix.heat (h : Mix f) (hl : 0 < l) : Mix (heat l f) := by
  induction h with
  | add p q a b =>
    --> p : Mix f✝;  q : Mix g✝;  a : Mix (Boson.heat l f✝);  b : Mix (Boson.heat l g✝)
    --> ⊢ Mix (Boson.heat l fun x => f✝ x + g✝ x)
    exact (a.add b).congr fun x => eq_div_of_mul_eq (Zc_pos hl).ne'
      (.trans (by ring) ((p.bd.hasE hl x).add (q.bd.hasE hl x)).2.symm)
  | @base A c a p =>
    --> A : Mat N;  c : ℝ;  a : Lap A;  p : 0 ≤ c  ⊢ Mix (Boson.heat l fun x => c * gs A x)
    obtain ⟨C, e, s, k⟩ := a.inv hl
    --> C : Mat N;  e : (A + l • 1) * C = 1;  s : ∀ (i j : Fin N), C i j = C j i
    --> k : ∀ (k i : Fin N), ∑ j, A k j * C j i + l * C k i = if k = i then 1 else 0
    have L : Lap (l • (1 - l • C)) := by
      refine ⟨fun i j => by simp [s i j, Matrix.one_apply, eq_comm], fun i => ?_, fun i j n => ?_⟩
      --> i : Fin N  ⊢ ∑ j, (l • (1 - l • C)) i j = 0
      · have := a.total (β := l) (C · i)
        --> this : ∑ k, (∑ j, A k j * C j i + l * C k i) = l * ∑ k, C k i
        simp only [k] at this
        --> this : (∑ x, if x = i then 1 else 0) = l * ∑ k, C k i
        simp [← mul_sum, Matrix.one_apply, s i, ← this]
      --> i j : Fin N;  n : i ≠ j  ⊢ (l • (1 - l • C)) i j ≤ 0
      · have := a.mono hl (-C · j) (fun m => by
          --> m : Fin N  ⊢ ∑ j_1, A m j_1 * -C j_1 j + l * -C m j ≤ 0
          have := k m j; simp only [mul_neg, sum_neg_distrib]; split_ifs at this <;> linarith) i
        --> this : -C i j ≤ 0
        have : 0 ≤ C i j := by linarith
        simp [n]; /-> ⊢ 0 ≤ l * (l * C i j) -/ positivity
    refine (Mix.base L (c := c * Ex l (gs A) / Zc N l) (div_nonneg (mul_nonneg p
      (Ex_nonneg fun _ => (exp_pos _).le)) (Zc_pos hl).le)).congr fun x => ?_
    --> x : X N  ⊢ c * Ex l (gs A) / Zc N l * gs (l • (1 - l • C)) x = Boson.heat l (fun x => c * gs A x) x
    have u : act A (act C x) = x - l • act C x := by
      have := congrArg (act · x) e
      --> this : act ((A + l • 1) * C) x = act 1 x
      simp only [mul_act, add_act, smul_act, one_act] at this
      --> this : act A (act C x) + l • act C x = x
      exact eq_sub_of_add_eq this
    unfold Boson.heat Ex
    --> ⊢ (c * ∫ (x : X N), gs A x * wt l x) / Zc N l * gs (l • (1 - l • C)) x = (∫ (x_1 : X N), (fun z => (fun x => c * gs A x) (x + z)) x_1 * wt l x_1) / Zc N l
    rw [div_mul_eq_mul_div, ← integral_const_mul, ← integral_mul_const]
    --> ⊢ (∫ (a : X N), c * (gs A a * wt l a) * gs (l • (1 - l • C)) x) / Zc N l = …
    congr 1
    --> ⊢ ∫ (a : X N), … = ∫ (x_1 : X N), …
    symm
    --> ⊢ … = ∫ (a : X N), c * (gs A a * wt l a) * gs (l • (1 - l • C)) x
    rw [← integral_add_right_eq_self _ (l • act C x - x)]
    --> ⊢ ∫ (x_1 : X N), … (x_1 + (l • act C x - x)) * wt l (x_1 + (l • act C x - x)) ∂volume = …
    congr 1; funext w
    --> w : X N
    --> ⊢ … (w + (l • act C x - x)) * wt l (w + (l • act C x - x)) = c * (gs A w * wt l w) * gs (l • (1 - l • C)) x
    simp only [show x + (w + (l • act C x - x)) = w + l • act C x by abel]
    --> ⊢ c * gs A (w + l • act C x) * wt l (w + (l • act C x - x)) = c * (gs A w * wt l w) * gs (l • (1 - l • C)) x
    simp only [gs, wt, mul_assoc, ← exp_add, act_add, act_smul, smul_act, sub_act, one_act, dot_add_l, dot_add_r,
      dot_sub_l, dot_sub_r, dot_smul_l, dot_smul_r, a.comm (act C x) w, u, dot_comm x w,
      dot_comm (act C x) w, dot_comm (act C x) x]
    ring_nf

def Sym (f : X N → ℝ) : Prop := ∀ (σ : Equiv.Perm (Fin N)) x, f (x ∘ σ) = f x

lemma Sym.heat (h : Sym f) : Sym (heat l f) := fun σ x => by
  --> ⊢ Boson.heat l f (x ∘ ⇑σ) = Boson.heat l f x
  unfold Boson.heat Ex
  --> ⊢ (∫ (x_1 : X N), (fun z => f (x ∘ ⇑σ + z)) x_1 * wt l x_1) / Zc N l = (∫ (x_1 : X N), (fun z => f (x + z)) x_1 * wt l x_1) / Zc N l
  rw [← integral_perm σ]
  --> ⊢ (∫ (x_1 : X N), (fun z => f (x ∘ ⇑σ + z)) (x_1 ∘ ⇑σ) * wt l (x_1 ∘ ⇑σ)) / Zc N l = …
  simp only [wt_perm, ← Pi.add_comp, h σ]
end

/-- Pair factors: one plus a positive combination of Gaussians. -/
inductive Factor : (ℝ → ℝ) → Prop
  | one : Factor fun _ => 1
  | add {κ} {c τ : ℝ} : Factor κ → 0 ≤ c → 0 < τ → Factor fun r => κ r + c * exp (-τ * r ^ 2)

def jas (κ : ℝ → ℝ) (x : X N) : ℝ := ∏ i, ∏ j, if i = j then 1 else κ ‖x i - x j‖

lemma Factor.cont {κ} (h : Factor κ) : Continuous κ := by induction h <;> fun_prop
lemma Factor.one_le {κ} (h : Factor κ) (r) : 1 ≤ κ r := by
  induction h with
  --> ⊢ 1 ≤ (fun x => 1) r
  | one => rfl
  --> a✝¹ : Factor κ✝;  c : 0 ≤ c✝;  a✝ : 0 < τ✝;  h : 1 ≤ κ✝ r
  --> ⊢ 1 ≤ (fun r => κ✝ r + c✝ * rexp (-τ✝ * r ^ 2)) r
  | add _ c _ h => exact le_add_of_le_of_nonneg h (by positivity)

lemma Factor.mix {κ} (h : Factor κ) : Mix (jas (N := N) κ) := by
  refine Mix.prod _ fun i => Mix.prod _ fun j => ?_
  --> i j : Fin N  ⊢ Mix fun x => if i = j then 1 else κ ‖x i - x j‖
  split_ifs
  --> h✝ : i = j  ⊢ Mix fun x => 1
  · exact .one
  --> h✝ : ¬i = j  ⊢ Mix fun x => κ ‖x i - x j‖
  induction h with
  --> ⊢ Mix fun x => (fun x => 1) ‖x i - x j‖
  | one => exact .one
  --> c✝ τ✝ : ℝ;  a✝ : Factor κ✝;  c : 0 ≤ c✝;  t : 0 < τ✝;  h : Mix fun x => κ✝ ‖x i - x j‖
  --> ⊢ Mix fun x => (fun r => κ✝ r + c✝ * rexp (-τ✝ * r ^ 2)) ‖x i - x j‖
  | add _ c t h => exact h.add (.pair c t i j)

lemma jas_sym (κ) : Sym (jas (N := N) κ) := fun σ x =>
  Fintype.prod_equiv σ _ _ fun i => Fintype.prod_equiv σ _ _ fun j => by simp

def rest (k l : Fin N) (x : X N) : X N := fun i => if i = k ∨ i = l then 0 else x i

@[fun_prop] lemma rest_meas (k l : Fin N) : Measurable (rest k l) :=
  measurable_pi_lambda _ fun i => by unfold rest; /-> ⊢ Measurable fun c => if i = k ∨ i = l then 0 else c i -/ split_ifs <;> fun_prop

/-- Reflection positivity: a positive semidefinite kernel in the particles `k` and `l`. -/
inductive RPe (k l : Fin N) : (X N → ℝ≥0∞) → Prop
  | base (f : X N × Space → ℝ≥0∞) : Measurable f → RPe k l fun x => f (rest k l x, x k) * f (rest k l x, x l)
  | add {f g} : RPe k l f → RPe k l g → RPe k l fun x => f x + g x
  | int {Y : Type} [MeasurableSpace Y] (μ : Measure Y) [SFinite μ] (F : X N × Y → ℝ≥0∞) : Measurable F →
      (∀ y, RPe k l fun x => F (x, y)) → RPe k l fun x => ∫⁻ y, F (x, y) ∂μ

def RP (k l : Fin N) (f : X N → ℝ) : Prop := RPe k l fun x => .ofReal (f x)

section
variable {k l : Fin N} {f g : X N → ℝ≥0∞} {p : Space → ℝ≥0∞}

lemma RPe.congr (h : RPe k l f) (e : ∀ x, f x = g x) : RPe k l g := funext e ▸ h
lemma RPe.meas (h : RPe k l f) : Measurable f := by
  induction h with
  --> f : X N × Space → ℝ≥0∞;  m : Measurable f
  --> ⊢ Measurable fun x => f (rest k l x, x k) * f (rest k l x, x l)
  | base f m => fun_prop
  --> a✝¹ : RPe k l f✝;  a✝ : RPe k l g✝;  a : Measurable f✝;  b : Measurable g✝
  --> ⊢ Measurable fun x => f✝ x + g✝ x
  | add _ _ a b => exact a.add b
  --> Y✝ : Type;  μ : Measure Y✝;  F : X N × Y✝ → ℝ≥0∞;  m : Measurable F
  --> a✝ : ∀ (y : Y✝), RPe k l fun x => F (x, y);  a_ih✝ : ∀ (y : Y✝), Measurable fun x => F (x, y)
  --> ⊢ Measurable fun x => ∫⁻ (y : Y✝), F (x, y) ∂μ
  | int μ F m => exact m.lintegral_prod_right'
lemma RPe.mul (h : RPe k l f) (j : RPe k l g) : RPe k l fun x => f x * g x := by
  induction h with
  --> a✝¹ : RPe k l f✝;  a✝ : RPe k l g✝;  a : RPe k l fun x => f✝ x * g x;  b : RPe k l fun x => g✝ x * g x
  --> ⊢ RPe k l fun x => (fun x => f✝ x + g✝ x) x * g x
  | add _ _ a b => exact (a.add b).congr fun x => by ring
  | int μ F m _ a =>
    --> Y✝ : Type;  μ : Measure Y✝;  F : X N × Y✝ → ℝ≥0∞;  m : Measurable F
    --> a✝ : ∀ (y : Y✝), RPe k l fun x => F (x, y)
    --> a : ∀ (y : Y✝), RPe k l fun x => (fun x => F (x, y)) x * g x
    --> ⊢ RPe k l fun x => (fun x => ∫⁻ (y : Y✝), F (x, y) ∂μ) x * g x
    have := j.meas
    --> this : Measurable g
    exact (RPe.int μ (fun q => F q * g q.1) (by fun_prop) a).congr fun x => lintegral_mul_const (g x) (by fun_prop)
  --> f : X N × Space → ℝ≥0∞;  m : Measurable f
  --> ⊢ RPe k l fun x => (fun x => f (rest k l x, x k) * f (rest k l x, x l)) x * g x
  | base f m => induction j with
    --> a✝¹ : RPe k l f✝;  a✝ : RPe k l g✝
    --> a : RPe k l fun x => (fun x => f (rest k l x, x k) * f (rest k l x, x l)) x * f✝ x
    --> b : RPe k l fun x => (fun x => f (rest k l x, x k) * f (rest k l x, x l)) x * g✝ x
    --> ⊢ RPe k l fun x => (fun x => f (rest k l x, x k) * f (rest k l x, x l)) x * (fun x => f✝ x + g✝ x) x
    | add _ _ a b => exact (a.add b).congr fun x => by ring
    --> g : X N × Space → ℝ≥0∞;  n : Measurable g
    --> ⊢ RPe k l fun x => … * (fun x => g (rest k l x, x k) * g (rest k l x, x l)) x
    | base g n => exact (RPe.base _ (m.fun_mul n)).congr fun x => by ring
    | int μ F n _ a =>
      --> Y✝ : Type;  μ : Measure Y✝;  F : X N × Y✝ → ℝ≥0∞;  n : Measurable F
      --> a✝ : ∀ (y : Y✝), RPe k l fun x => F (x, y)
      --> a : ∀ (y : Y✝), RPe k l fun x => (fun x => f (rest k l x, x k) * f (rest k l x, x l)) x * (fun x => F (x, y)) x
      --> ⊢ RPe k l fun x => … * (fun x => ∫⁻ (y : Y✝), F (x, y) ∂μ) x
      exact (RPe.int μ (fun q => f (rest k l q.1, q.1 k) * f (rest k l q.1, q.1 l) * F q) (by fun_prop) a).congr
        fun x => lintegral_const_mul (f (rest k l x, x k) * f (rest k l x, x l)) (by fun_prop)
lemma RPe.of_rest (m : Measurable f) : RPe k l fun x => f (rest k l x) :=
  (RPe.base (fun q => f q.1 ^ (1 / 2 : ℝ)) (by fun_prop)).congr fun x => by
    --> ⊢ f (rest k l x, x k).1 ^ (1 / 2) * f (rest k l x, x l).1 ^ (1 / 2) = f (rest k l x)
    simp only; /-> ⊢ f (rest k l x) ^ (1 / 2) * f (rest k l x) ^ (1 / 2) = f (rest k l x) -/ rw [← ENNReal.rpow_add_of_nonneg] <;> norm_num

lemma resample2 (n : k ≠ l) (hp : Measurable p) (p1 : ∫⁻ a, p a = 1) (f g : X N × Space → ℝ≥0∞)
    (hf : Measurable f) (hg : Measurable g) :
    ∫⁻ x : X N, (∏ i, p (x i)) * (f (rest k l x, x k) * g (rest k l x, x l)) =
    ∫⁻ x : X N, (∏ i, p (x i)) * ((∫⁻ a, p a * f (rest k l x, a)) * ∫⁻ a, p a * g (rest k l x, a)) := by
  have a (x a) : rest k l (Function.update x k a) = rest k l x := by funext i; unfold rest; /-> i : Fin N  ⊢ (if i = k ∨ i = l then 0 else Function.update x k a i) = if i = k ∨ i = l then 0 else x i -/ grind
  have b (x a) : rest k l (Function.update x l a) = rest k l x := by funext i; unfold rest; /-> i : Fin N  ⊢ (if i = k ∨ i = l then 0 else Function.update x l a i) = if i = k ∨ i = l then 0 else x i -/ grind
  have m : Measurable fun x : X N => ∫⁻ a, p a * f (rest k l x, a) := .lintegral_prod_right (by fun_prop)
  have r := fun F h k => resample (N := N) (F := F) hp h k
  --> r : ∀ (F : X N → ℝ≥0∞), Measurable F → ∀ (k : Fin N), (∫⁻ (a : Space), p a) * ∫⁻ (x : X N), (∏ i, p (x i)) * F x = ∫⁻ (x : X N), (∏ i, p (x i)) * ∫⁻ (a : Space), p a * F (Function.update x k a)
  simp only [p1, one_mul] at r
  --> r : ∀ (F : X N → ℝ≥0∞), Measurable F → ∀ (k : Fin N), ∫⁻ (x : X N), (∏ i, p (x i)) * F x = …
  trans ∫⁻ x : X N, (∏ i, p (x i)) * ((∫⁻ a, p a * f (rest k l x, a)) * g (rest k l x, x l))
  --> ⊢ … = ∫⁻ (x : X N), (∏ i, p (x i)) * (… * g (rest k l x, x l))
  · rw [r _ (by fun_prop) k]
    --> ⊢ ∫⁻ (x : X N), (∏ i, p (x i)) * ∫⁻ (a : Space), p a * (f (rest k l (Function.update x k a), Function.update x k a k) * g (rest k l (Function.update x k a), Function.update x k a l)) = …
    refine lintegral_congr fun x => congrArg _ ?_
    --> x : X N  ⊢ … = … * g (rest k l x, x l)
    simp only [a, Function.update_self, Function.update_of_ne n.symm, ← mul_assoc]
    --> ⊢ ∫⁻ (a : Space), p a * f (rest k l x, a) * g (rest k l x, x l) = …
    exact lintegral_mul_const _ (by fun_prop)
  --> ⊢ ∫⁻ (x : X N), (∏ i, p (x i)) * (… * g (rest k l x, x l)) = ∫⁻ (x : X N), (∏ i, p (x i)) * ((∫⁻ (a : Space), p a * f (rest k l x, a)) * …)
  · rw [r _ (m.fun_mul (by fun_prop)) l]
    --> ⊢ ∫⁻ (x : X N), (∏ i, p (x i)) * ∫⁻ (a : Space), p a * ((∫⁻ (a_1 : Space), p a_1 * f (rest k l (Function.update x l a), a_1)) * g (rest k l (Function.update x l a), Function.update x l a l)) = …
    refine lintegral_congr fun x => congrArg _ ?_
    --> x : X N
    --> ⊢ ∫⁻ (a : Space), p a * ((∫⁻ (a_1 : Space), p a_1 * f (rest k l (Function.update x l a), a_1)) * g (rest k l (Function.update x l a), Function.update x l a l)) = (∫⁻ (a : Space), p a * f (rest k l x, a)) * ∫⁻ (a : Space), p a * g (rest k l x, a)
    simp only [b, Function.update_self, mul_left_comm (p _)]
    --> ⊢ ∫⁻ (a : Space), … * (p a * g (rest k l x, a)) = (∫⁻ (a : Space), p a * f (rest k l x, a)) * …
    exact lintegral_const_mul _ (by fun_prop)

lemma RPe.conv (h : RPe k l f) (n : k ≠ l) (hp : Measurable p) (p1 : ∫⁻ a, p a = 1) :
    RPe k l fun x => ∫⁻ z : X N, (∏ i, p (z i)) * f (x + z) := by
  induction h with
  | add u _ a b =>
    --> u : RPe k l f✝;  a✝ : RPe k l g✝;  a : RPe k l fun x => ∫⁻ (z : X N), (∏ i, p (z i)) * f✝ (x + z)
    --> b : RPe k l fun x => ∫⁻ (z : X N), (∏ i, p (z i)) * g✝ (x + z)
    --> ⊢ RPe k l fun x => ∫⁻ (z : X N), (∏ i, p (z i)) * (fun x => f✝ x + g✝ x) (x + z)
    have := u.meas
    --> this : Measurable f✝
    exact (a.add b).congr fun x => by simp only [mul_add]; /-> x : X N  ⊢ (∫⁻ (z : X N), (∏ i, p (z i)) * f✝ (x + z)) + ∫⁻ (z : X N), (∏ i, p (z i)) * g✝ (x + z) = ∫⁻ (z : X N), (∏ i, p (z i)) * f✝ (x + z) + (∏ i, p (z i)) * g✝ (x + z) -/ rw [lintegral_add_left (by fun_prop)]
  | int μ F m _ a =>
    --> Y✝ : Type;  μ : Measure Y✝;  F : X N × Y✝ → ℝ≥0∞;  m : Measurable F
    --> a✝ : ∀ (y : Y✝), RPe k l fun x => F (x, y)
    --> a : ∀ (y : Y✝), RPe k l fun x => ∫⁻ (z : X N), (∏ i, p (z i)) * (fun x => F (x, y)) (x + z)
    --> ⊢ RPe k l fun x => ∫⁻ (z : X N), (∏ i, p (z i)) * (fun x => ∫⁻ (y : Y✝), F (x, y) ∂μ) (x + z)
    refine (RPe.int μ (fun q => ∫⁻ z : X N, (∏ i, p (z i)) * F (q.1 + z, q.2))
      (.lintegral_prod_right (by fun_prop)) a).congr fun x => ?_
    --> x : X N  ⊢ ∫⁻ (y : Y✝), ∫⁻ (z : X N), (∏ i, p (z i)) * F ((x, y).1 + z, (x, y).2) ∂μ = …
    rw [lintegral_lintegral_swap (by apply Measurable.aemeasurable; /-> ⊢ Measurable (Function.uncurry fun y z => (∏ i, p (z i)) * F ((x, y).1 + z, (x, y).2)) -/ fun_prop)]
    --> ⊢ ∫⁻ (y : X N), ∫⁻ (x_1 : Y✝), (∏ i, p (y i)) * F ((x, x_1).1 + y, (x, x_1).2) ∂μ = …
    exact lintegral_congr fun z => lintegral_const_mul _ (by fun_prop)
  | base f m =>
    --> f : X N × Space → ℝ≥0∞;  m : Measurable f
    --> ⊢ RPe k l fun x => ∫⁻ (z : X N), (∏ i, p (z i)) * (fun x => f (rest k l x, x k) * f (rest k l x, x l)) (x + z)
    have e (x z : X N) : rest k l (x + z) = rest k l x + rest k l z := by
      funext i; simp only [rest, Pi.add_apply]; /-> i : Fin N  ⊢ (if i = k ∨ i = l then 0 else x i + z i) = (if i = k ∨ i = l then 0 else x i) + if i = k ∨ i = l then 0 else z i -/ split_ifs <;> simp
    obtain ⟨g, mg, eg⟩ : ∃ g : X N × Space → ℝ≥0∞, Measurable g ∧ ∀ q, g q = ∫⁻ a, p a * f (q.1, q.2 + a) :=
      ⟨fun q => ∫⁻ a, p a * f (q.1, q.2 + a), .lintegral_prod_right (by fun_prop), fun _ => rfl⟩
    refine (RPe.int volume (fun q : X N × X N => (∏ i, p (q.2 i)) *
      (g (rest k l q.1 + rest k l q.2, q.1 k) * g (rest k l q.1 + rest k l q.2, q.1 l))) (by fun_prop)
      fun z => (RPe.of_rest (f := fun _ => ∏ i, p (z i)) measurable_const).mul
        (.base (fun q => g (q.1 + rest k l z, q.2)) (by fun_prop))).congr fun x => ?_
    --> x : X N
    --> ⊢ ∫⁻ (y : X N), (∏ i, p ((x, y).2 i)) * (g (rest k l (x, y).1 + rest k l (x, y).2, (x, y).1 k) * g (rest k l (x, y).1 + rest k l (x, y).2, (x, y).1 l)) = …
    simp only [e, eg]
    --> ⊢ ∫⁻ (y : X N), (∏ x, p (y x)) * ((∫⁻ (a : Space), p a * f (rest k l x + rest k l y, x k + a)) * ∫⁻ (a : Space), p a * f (rest k l x + rest k l y, x l + a)) = ∫⁻ (z : X N), (∏ i, p (z i)) * (f (rest k l x + rest k l z, (x + z) k) * f (rest k l x + rest k l z, (x + z) l))
    exact (resample2 n hp p1 (fun q => f (rest k l x + q.1, x k + q.2))
      (fun q => f (rest k l x + q.1, x l + q.2)) (by fun_prop) (by fun_prop)).symm

lemma RPe.ineq (h : RPe k l f) (n : k ≠ l) (hp : Measurable p) (p1 : ∫⁻ a, p a = 1)
    (u v : X N × Space → ℝ≥0∞) (hu : Measurable u) (hv : Measurable v) {P Q : X N → ℝ≥0∞}
    (eP : ∀ x, P x = (∏ i, p (x i)) *
      (u (rest k l x, x k) * v (rest k l x, x l) + v (rest k l x, x k) * u (rest k l x, x l)))
    (eQ : ∀ x, Q x = (∏ i, p (x i)) *
      (u (rest k l x, x k) * u (rest k l x, x l) + v (rest k l x, x k) * v (rest k l x, x l))) :
    ∫⁻ x, P x * f x ≤ ∫⁻ x, Q x * f x := by
  have mP : Measurable P := by rw [funext eP]; /-> ⊢ Measurable fun x => (∏ i, p (x i)) * (u (rest k l x, x k) * v (rest k l x, x l) + v (rest k l x, x k) * u (rest k l x, x l)) -/ fun_prop
  have mQ : Measurable Q := by rw [funext eQ]; /-> ⊢ Measurable fun x => (∏ i, p (x i)) * (u (rest k l x, x k) * u (rest k l x, x l) + v (rest k l x, x k) * v (rest k l x, x l)) -/ fun_prop
  induction h with
  | add u _ a b =>
    --> hu : Measurable u✝
    --> eP : ∀ (x : X N), P x = (∏ i, p (x i)) * (u✝ (rest k l x, x k) * v (rest k l x, x l) + v (rest k l x, x k) * u✝ (rest k l x, x l))
    --> eQ : ∀ (x : X N), Q x = (∏ i, p (x i)) * (u✝ (rest k l x, x k) * u✝ (rest k l x, x l) + …)
    --> u : RPe k l f✝;  a✝ : RPe k l g✝;  a : ∫⁻ (x : X N), P x * f✝ x ≤ ∫⁻ (x : X N), Q x * f✝ x
    --> b : ∫⁻ (x : X N), P x * g✝ x ≤ ∫⁻ (x : X N), Q x * g✝ x
    --> ⊢ ∫⁻ (x : X N), P x * (fun x => f✝ x + g✝ x) x ≤ ∫⁻ (x : X N), Q x * (fun x => f✝ x + g✝ x) x
    simp only [mul_add]
    --> ⊢ ∫⁻ (x : X N), P x * f✝ x + P x * g✝ x ≤ ∫⁻ (x : X N), Q x * f✝ x + Q x * g✝ x
    rw [lintegral_add_left (mP.fun_mul u.meas), lintegral_add_left (mQ.fun_mul u.meas)]
    --> ⊢ ∫⁻ (a : X N), P a * f✝ a ∂volume + ∫⁻ (a : X N), P a * g✝ a ∂volume ≤ ∫⁻ (a : X N), Q a * f✝ a ∂volume + ∫⁻ (a : X N), Q a * g✝ a ∂volume
    exact add_le_add a b
  | int μ F m _ a =>
    --> Y✝ : Type;  μ : Measure Y✝;  F : X N × Y✝ → ℝ≥0∞;  m : Measurable F
    --> a✝ : ∀ (y : Y✝), RPe k l fun x => F (x, y)
    --> a : ∀ (y : Y✝), ∫⁻ (x : X N), P x * (fun x => F (x, y)) x ≤ ∫⁻ (x : X N), Q x * (fun x => F (x, y)) x
    --> ⊢ ∫⁻ (x : X N), P x * (fun x => ∫⁻ (y : Y✝), F (x, y) ∂μ) x ≤ ∫⁻ (x : X N), Q x * (fun x => ∫⁻ (y : Y✝), F (x, y) ∂μ) x
    have e (R : X N → ℝ≥0∞) (hR : Measurable R) : ∫⁻ x, R x * ∫⁻ y, F (x, y) ∂μ = ∫⁻ y, (∫⁻ x, R x * F (x, y)) ∂μ := by
      rw [lintegral_lintegral_swap (by apply Measurable.aemeasurable; /-> ⊢ Measurable (Function.uncurry fun y x => R x * F (x, y)) -/ fun_prop)]
      --> ⊢ ∫⁻ (x : X N), R x * ∫⁻ (y : Y✝), F (x, y) ∂μ = ∫⁻ (y : X N), ∫⁻ (x : Y✝), R y * F (y, x) ∂μ
      exact lintegral_congr fun z => (lintegral_const_mul _ (by fun_prop)).symm
    rw [e P mP, e Q mQ]; /-> ⊢ ∫⁻ (y : Y✝), ∫⁻ (x : X N), P x * F (x, y) ∂μ ≤ ∫⁻ (y : Y✝), ∫⁻ (x : X N), Q x * F (x, y) ∂μ -/ exact lintegral_mono a
  | base f m =>
    --> f : X N × Space → ℝ≥0∞;  m : Measurable f
    --> ⊢ ∫⁻ (x : X N), P x * (fun x => f (rest k l x, x k) * f (rest k l x, x l)) x ≤ ∫⁻ (x : X N), Q x * (fun x => f (rest k l x, x k) * f (rest k l x, x l)) x
    let I (u : X N × Space → ℝ≥0∞) (x : X N) := ∫⁻ a, p a * (u * f) (rest k l x, a)
    have mI (u) (h : Measurable u) : Measurable (I u) := .lintegral_prod_right (by simp only [Pi.mul_apply]; /-> hu : Measurable u✝;  eP : ∀ (x : X N), P x = (∏ i, p (x i)) * (u✝ (rest k l x, x k) * v (rest k l x, x l) + v (rest k l x, x k) * u✝ (rest k l x, x l));  eQ : ∀ (x : X N), Q x = (∏ i, p (x i)) * (u✝ (rest k l x, x k) * u✝ (rest k l x, x l) + …);  h : Measurable u  ⊢ Measurable (Function.uncurry fun x a => p a * (u (rest k l x, a) * f (rest k l x, a))) -/ fun_prop)
    have e (a b c d) (ha : Measurable a) (hb : Measurable b) (hc : Measurable c) (hd : Measurable d) :
        ∫⁻ x : X N, (∏ i, p (x i)) * (I a x * I b x + I c x * I d x) = ∫⁻ x : X N, (∏ i, p (x i)) *
        (a (rest k l x, x k) * b (rest k l x, x l) + c (rest k l x, x k) * d (rest k l x, x l)) *
        (f (rest k l x, x k) * f (rest k l x, x l)) := by
      simp only [mul_add]
      --> ⊢ ∫⁻ (x : X N), (∏ i, p (x i)) * (I a x * I b x) + (∏ i, p (x i)) * (I c x * I d x) = ∫⁻ (x : X N), ((∏ i, p (x i)) * (a (rest k l x, x k) * b (rest k l x, x l)) + (∏ i, p (x i)) * (c (rest k l x, x k) * d (rest k l x, x l))) * …
      rw [lintegral_add_left (.fun_mul (by fun_prop) ((mI a ha).fun_mul (mI b hb))),
        ← resample2 n hp p1 (a * f) (b * f) (ha.mul m) (hb.mul m),
        ← resample2 n hp p1 (c * f) (d * f) (hc.mul m) (hd.mul m)]
      --> ⊢ (∫⁻ (x : X N), (∏ i, p (x i)) * ((a * f) (rest k l x, x k) * (b * f) (rest k l x, x l))) + ∫⁻ (x : X N), (∏ i, p (x i)) * ((c * f) (rest k l x, x k) * (d * f) (rest k l x, x l)) = …
      simp only [Pi.mul_apply]
      --> ⊢ (∫⁻ (x : X N), (∏ i, p (x i)) * (a (rest k l x, x k) * f (rest k l x, x k) * (b (rest k l x, x l) * f (rest k l x, x l)))) + ∫⁻ (x : X N), (∏ i, p (x i)) * (c (rest k l x, x k) * f (rest k l x, x k) * (d (rest k l x, x l) * f (rest k l x, x l))) = …
      rw [← lintegral_add_left (by fun_prop)]
      --> ⊢ ∫⁻ (a_1 : X N), (∏ i, p (a_1 i)) * (a (rest k l a_1, a_1 k) * f (rest k l a_1, a_1 k) * (b (rest k l a_1, a_1 l) * f (rest k l a_1, a_1 l))) + (∏ i, p (a_1 i)) * (c (rest k l a_1, a_1 k) * f (rest k l a_1, a_1 k) * (d (rest k l a_1, a_1 l) * f (rest k l a_1, a_1 l))) = …
      exact lintegral_congr fun x => by ring
    simp only [eP, eQ]
    --> ⊢ ∫⁻ (x : X N), (∏ i, p (x i)) * (u (rest k l x, x k) * v (rest k l x, x l) + v (rest k l x, x k) * u (rest k l x, x l)) * (f (rest k l x, x k) * f (rest k l x, x l)) ≤ ∫⁻ (x : X N), (∏ i, p (x i)) * (u (rest k l x, x k) * u (rest k l x, x l) + v (rest k l x, x k) * v (rest k l x, x l)) * (f (rest k l x, x k) * f (rest k l x, x l))
    rw [← e u v v u hu hv hv hu, ← e u u v v hu hu hv hv]
    --> ⊢ ∫⁻ (x : X N), (∏ i, p (x i)) * (I u x * I v x + I v x * I u x) ≤ ∫⁻ (x : X N), (∏ i, p (x i)) * (I u x * I u x + I v x * I v x)
    refine lintegral_mono fun x => mul_le_mul' le_rfl ?_
    --> x : X N  ⊢ I u x * I v x + I v x * I u x ≤ I u x * I u x + I v x * I v x
    rcases le_total (I u x) (I v x) with h | h <;> obtain ⟨c, h⟩ := exists_add_of_le h <;> rw [h] <;>
      exact le_iff_exists_add.2 ⟨c * c, by ring⟩

lemma wt_density {β : ℝ} (hβ : 0 < β) : ∃ p : Space → ℝ≥0∞, Measurable p ∧ ∫⁻ a, p a = 1 ∧
    ∀ x : X N, ∏ i, p (x i) = .ofReal (wt β x / Zc N β) := by
  have i := gauss_int (half_pos hβ)
  --> i : Integrable (fun y => rexp (-(β / 2) * ‖y‖ ^ 2)) volume
  have z := integral_exp_pos i
  --> z : 0 < ∫ (x : Space), rexp (-(β / 2) * ‖x‖ ^ 2)
  refine ⟨fun a => .ofReal (exp (-(β / 2) * ‖a‖ ^ 2) / ∫ a : Space, exp (-(β / 2) * ‖a‖ ^ 2)), by fun_prop, ?_, fun x => ?_⟩
  --> ⊢ ∫⁻ (a : Space), (fun a => ENNReal.ofReal (rexp (-(β / 2) * ‖a‖ ^ 2) / ∫ (a : Space), rexp (-(β / 2) * ‖a‖ ^ 2))) a = 1
  · rw [← ofReal_integral_eq_lintegral_ofReal (i.div_const _) (.of_forall fun _ => by positivity), integral_div,
      div_self z.ne', ENNReal.ofReal_one]
  --> x : X N
  --> ⊢ ∏ i, (fun a => ENNReal.ofReal (rexp (-(β / 2) * ‖a‖ ^ 2) / ∫ (a : Space), rexp (-(β / 2) * ‖a‖ ^ 2))) (x i) = ENNReal.ofReal (wt β x / Zc N β)
  · rw [← ENNReal.ofReal_prod_of_nonneg fun _ _ => by positivity, prod_div_distrib,
      ← integral_fintype_prod_volume_eq_prod]
    --> ⊢ ENNReal.ofReal ((∏ x_1, rexp (-(β / 2) * ‖x x_1‖ ^ 2)) / ∫ (x : Fin N → Space), ∏ i, rexp (-(β / 2) * ‖x i‖ ^ 2)) = ENNReal.ofReal (wt β x / Zc N β)
    simp only [Zc, wt_prod]
end

section
variable {k l : Fin N} {f g : X N → ℝ} {β : ℝ}

lemma RP.congr (h : RP k l f) (e : ∀ x, f x = g x) : RP k l g := funext e ▸ h
lemma RP.mul (h : RP k l f) (j : RP k l g) (p : ∀ x, 0 ≤ f x) : RP k l fun x => f x * g x :=
  (RPe.mul h j).congr fun x => (ENNReal.ofReal_mul (p x)).symm

lemma In.lint (h : In β f) (hβ : 0 < β) (p : ∀ x, 0 ≤ f x) :
    ∫⁻ x, .ofReal (wt β x / Zc N β) * .ofReal (f x) = .ofReal (Ex β f / Zc N β) := by
  rw [Ex, ← integral_div, ofReal_integral_eq_lintegral_ofReal (Integrable.div_const h _)
    (.of_forall fun x => div_nonneg (mul_nonneg (p x) (wt_pos _ _).le) (Zc_pos hβ).le)]
  --> ⊢ … = ∫⁻ (x : X N), ENNReal.ofReal (f x * wt β x / Zc N β)
  exact lintegral_congr fun x => by rw [← ENNReal.ofReal_mul' (p x)]; /-> x : X N  ⊢ ENNReal.ofReal (wt β x / Zc N β * f x) = ENNReal.ofReal (f x * wt β x / Zc N β) -/ ring_nf

lemma RP.heat (h : RP k l f) (m : Mix f) (n : k ≠ l) (hβ : 0 < β) : RP k l (heat β f) := by
  obtain ⟨p, a, b, c⟩ := wt_density (N := N) hβ
  --> p : Space → ℝ≥0∞;  a : Measurable p;  b : ∫⁻ (a : Space), p a = 1
  --> c : ∀ (x : X N), ∏ i, p (x i) = ENNReal.ofReal (wt β x / Zc N β)
  refine (RPe.conv h n a b).congr fun x => ?_
  --> x : X N
  --> ⊢ ∫⁻ (z : X N), (∏ i, p (z i)) * ENNReal.ofReal (f (x + z)) = ENNReal.ofReal (Boson.heat β f x)
  simp only [c]
  --> ⊢ ∫⁻ (z : X N), ENNReal.ofReal (wt β z / Zc N β) * ENNReal.ofReal (f (x + z)) = ENNReal.ofReal (Boson.heat β f x)
  exact (m.bd.hasE hβ x).1.lint hβ fun _ => m.nonneg _

/-- Two particles are positively correlated, whatever the others do. -/
lemma RP.pos (h : RP k l f) (m : Mix f) (n : k ≠ l) (hβ : 0 < β) (z : X N × Space → ℝ)
    (hz : Measurable z) (C : ℝ) (hC : ∀ q, |z q| ≤ C) :
    0 ≤ Ex β fun x => z (rest k l x, x k) * z (rest k l x, x l) * f x := by
  obtain ⟨p, a, b, c⟩ := wt_density (N := N) hβ
  --> p : Space → ℝ≥0∞;  a : Measurable p;  b : ∫⁻ (a : Space), p a = 1
  --> c : ∀ (x : X N), ∏ i, p (x i) = ENNReal.ofReal (wt β x / Zc N β)
  have C0 : 0 ≤ C := (abs_nonneg _).trans (hC 0)
  obtain ⟨u, mu, u0, eu⟩ : ∃ u : X N × Space → ℝ, Measurable u ∧ (∀ q, 0 ≤ u q) ∧ ∀ q, u q = z q + C :=
    ⟨fun q => z q + C, by fun_prop, fun q => by linarith [abs_le.1 (hC q)], fun _ => rfl⟩
  have t (i) : Tm fun x : X N => z (rest k l x, x i) := Bd.tm ⟨by fun_prop, C, fun _ => hC _⟩
  have t' (i) : Tm fun x : X N => u (rest k l x, x i) := by simp only [eu]; /-> ⊢ Tm fun x => z (rest k l x, x i) + C -/ exact (t i).add (.const C)
  let P (x : X N) := u (rest k l x, x k) * C + C * u (rest k l x, x l)
  let Q (x : X N) := u (rest k l x, x k) * u (rest k l x, x l) + C * C
  have P0 (x) : 0 ≤ P x * f x := mul_nonneg (add_nonneg (mul_nonneg (u0 _) C0) (mul_nonneg C0 (u0 _))) (m.nonneg x)
  have Q0 (x) : 0 ≤ Q x * f x := mul_nonneg (add_nonneg (mul_nonneg (u0 _) (u0 _)) (mul_nonneg C0 C0)) (m.nonneg x)
  have iP : In β fun x => P x * f x := ((((t' k).mul (.const C)).add ((Tm.const C).mul (t' l))).mul m.bd.tm).in0 hβ
  have iQ : In β fun x => Q x * f x := ((((t' k).mul (t' l)).add (.const _)).mul m.bd.tm).in0 hβ
  have := RPe.ineq h n a b (fun q => .ofReal (u q)) (fun _ => .ofReal C) (by fun_prop) (by fun_prop)
    (P := fun x => .ofReal (wt β x / Zc N β) * .ofReal (P x)) (Q := fun x => .ofReal (wt β x / Zc N β) * .ofReal (Q x))
    (fun x => by simp only [c, P, ENNReal.ofReal_add, ENNReal.ofReal_mul, mul_nonneg, u0, C0])
    (fun x => by simp only [c, Q, ENNReal.ofReal_add, ENNReal.ofReal_mul, mul_nonneg, u0, C0])
  --> this : ∫⁻ (x : X N), ENNReal.ofReal (wt β x / Zc N β) * ENNReal.ofReal (P x) * ENNReal.ofReal (f x) ≤ ∫⁻ (x : X N), ENNReal.ofReal (wt β x / Zc N β) * ENNReal.ofReal (Q x) * ENNReal.ofReal (f x)
  simp only [mul_assoc] at this
  --> this : ∫⁻ (x : X N), ENNReal.ofReal (wt β x / Zc N β) * (ENNReal.ofReal (P x) * ENNReal.ofReal (f x)) ≤ ∫⁻ (x : X N), ENNReal.ofReal (wt β x / Zc N β) * (ENNReal.ofReal (Q x) * ENNReal.ofReal (f x))
  simp only [← ENNReal.ofReal_mul' (m.nonneg _)] at this
  --> this : ∫⁻ (x : X N), ENNReal.ofReal (wt β x / Zc N β) * ENNReal.ofReal (P x * f x) ≤ ∫⁻ (x : X N), ENNReal.ofReal (wt β x / Zc N β) * ENNReal.ofReal (Q x * f x)
  rw [iP.lint hβ P0, iQ.lint hβ Q0, ENNReal.ofReal_le_ofReal_iff (div_nonneg (Ex_nonneg Q0) (Zc_pos hβ).le),
    div_le_div_iff_of_pos_right (Zc_pos hβ)] at this
  --> this : (Ex β fun x => P x * f x) ≤ Ex β fun x => Q x * f x
  exact (sub_nonneg.2 this).trans ((iQ.hasE.sub iP.hasE).le ((((t k).mul (t l)).mul m.bd.tm).in0 hβ).hasE
    fun x _ => by simp only [P, Q, eu]; /-> x : X N;  x✝ : Good x  ⊢ ((z (rest k l x, x k) + C) * (z (rest k l x, x l) + C) + C * C) * f x - ((z (rest k l x, x k) + C) * C + C * (z (rest k l x, x l) + C)) * f x ≤ … -/ linarith)

lemma RP.gauss {c τ : ℝ} (hc : 0 ≤ c) (hτ : 0 < τ) : RP k l fun x : X N => c * exp (-τ * ‖x k - x l‖ ^ 2) := by
  have i := gauss_int (b := 4 * τ) (by positivity)
  --> i : Integrable (fun y => rexp (-(4 * τ) * ‖y‖ ^ 2)) volume
  have z := integral_exp_pos i
  --> z : 0 < ∫ (x : Space), rexp (-(4 * τ) * ‖x‖ ^ 2)
  refine ((RPe.of_rest (f := fun _ => .ofReal (c / ∫ y : Space, exp (-(4 * τ) * ‖y‖ ^ 2))) measurable_const).mul
    (RPe.int volume (fun q : X N × Space => .ofReal (exp (-2 * τ * ‖q.2 - q.1 k‖ ^ 2)) *
    .ofReal (exp (-2 * τ * ‖q.2 - q.1 l‖ ^ 2))) (by fun_prop) fun y =>
    .base (fun q => .ofReal (exp (-2 * τ * ‖y - q.2‖ ^ 2))) (by fun_prop))).congr fun x => ?_
  --> x : X N
  --> ⊢ ENNReal.ofReal (c / ∫ (y : Space), rexp (-(4 * τ) * ‖y‖ ^ 2)) * ∫⁻ (y : Space), ENNReal.ofReal (rexp (-2 * τ * ‖(x, y).2 - (x, y).1 k‖ ^ 2)) * ENNReal.ofReal (rexp (-2 * τ * ‖(x, y).2 - (x, y).1 l‖ ^ 2)) = ENNReal.ofReal ((fun x => c * rexp (-τ * ‖x k - x l‖ ^ 2)) x)
  have e (y : Space) : exp (-2 * τ * ‖y + (1 / 2 : ℝ) • (x k + x l) - x k‖ ^ 2) *
      exp (-2 * τ * ‖y + (1 / 2 : ℝ) • (x k + x l) - x l‖ ^ 2) = exp (-τ * ‖x k - x l‖ ^ 2) * exp (-(4 * τ) * ‖y‖ ^ 2) := by
    simp only [← exp_add, ← real_inner_self_eq_norm_sq, inner_add_left, inner_add_right, inner_sub_left,
      inner_sub_right, real_inner_smul_left, inner_smul_right]
    ring_nf
  rw [← lintegral_add_right_eq_self _ ((1 / 2 : ℝ) • (x k + x l))]
  --> ⊢ … * ∫⁻ (x_1 : Space), ENNReal.ofReal (rexp (-2 * τ * ‖(x, x_1 + (1 / 2) • (x k + x l)).2 - (x, x_1 + (1 / 2) • (x k + x l)).1 k‖ ^ 2)) * ENNReal.ofReal (rexp (-2 * τ * ‖(x, x_1 + (1 / 2) • (x k + x l)).2 - (x, x_1 + (1 / 2) • (x k + x l)).1 l‖ ^ 2)) ∂volume = …
  simp only [← ENNReal.ofReal_mul (exp_pos _).le, e]
  --> ⊢ … * ∫⁻ (x_1 : Space), ENNReal.ofReal (rexp (-τ * ‖x k - x l‖ ^ 2) * rexp (-(4 * τ) * ‖x_1‖ ^ 2)) ∂volume = ENNReal.ofReal (c * rexp (-τ * ‖x k - x l‖ ^ 2))
  rw [← ofReal_integral_eq_lintegral_ofReal (i.const_mul _) (.of_forall fun _ => by positivity),
    ← ENNReal.ofReal_mul (by positivity), integral_const_mul, mul_comm (exp _), ← mul_assoc, div_mul_cancel₀ _ z.ne']

lemma Factor.rp {κ} (h : Factor κ) (n : k ≠ l) : RP k l (jas κ) := by
  have p (r) : 0 ≤ κ r := zero_le_one.trans (h.one_le r)
  have m := h.cont
  --> m : Continuous κ
  have a : RP k l fun x : X N => κ ‖x k - x l‖ := by
    clear p m
    induction h with
    --> ⊢ RP k l fun x => (fun x => 1) ‖x k - x l‖
    | one => exact RPe.of_rest (f := fun _ => .ofReal 1) measurable_const
    | add h c t a =>
      --> c✝ τ✝ : ℝ;  h : Factor κ✝;  c : 0 ≤ c✝;  t : 0 < τ✝;  a : RP k l fun x => κ✝ ‖x k - x l‖
      --> ⊢ RP k l fun x => (fun r => κ✝ r + c✝ * rexp (-τ✝ * r ^ 2)) ‖x k - x l‖
      exact (RPe.add a (RP.gauss c t)).congr fun x =>
        (ENNReal.ofReal_add (zero_le_one.trans (h.one_le _)) (by positivity)).symm
  let s := (univ.erase k).erase l
  have hs {i} (h : i ∈ s) : i ≠ l ∧ i ≠ k := by simpa [s] using h
  have split (f : Fin N → ℝ) : ∏ i, f i = f k * (f l * ∏ i ∈ s, f i) := by
    rw [mul_prod_erase _ _ (by simp [n.symm]), mul_prod_erase _ _ (mem_univ _)]
  let F (q : X N × Space) := ∏ j ∈ s, κ ‖q.2 - q.1 j‖
  have F0 (q) : 0 ≤ F q := prod_nonneg fun _ _ => p _
  have b : RP k l fun x => F (rest k l x, x k) * F (rest k l x, x l) :=
    (RPe.base (fun q => .ofReal (F q)) (by fun_prop)).congr fun x => (ENNReal.ofReal_mul (F0 _)).symm
  let H (x : X N) := ∏ i ∈ s, ∏ j ∈ s, if i = j then 1 else κ ‖x i - x j‖
  have c : RP k l fun x => H (rest k l x) := RPe.of_rest (f := fun x => .ofReal (H x))
    (Finset.measurable_prod _ fun i _ => Finset.measurable_prod _ fun j _ => by split_ifs <;> fun_prop).ennreal_ofReal
  refine (a.mul (a.mul (b.mul (b.mul c fun _ => mul_nonneg (F0 _) (F0 _)) fun _ => mul_nonneg (F0 _) (F0 _))
    fun _ => p _) fun _ => p _).congr fun x => ?_
  --> x : X N
  --> ⊢ κ ‖x k - x l‖ * (κ ‖x k - x l‖ * (F (rest k l x, x k) * F (rest k l x, x l) * (F (rest k l x, x k) * F (rest k l x, x l) * H (rest k l x)))) = jas κ x
  have e1 (i) (hi : i = k ∨ i = l) : ∏ j ∈ s, (if i = j then 1 else κ ‖x i - x j‖) = F (rest k l x, x i) :=
    prod_congr rfl fun j h => by have := hs h; rw [if_neg (by grind)]; /-> i : Fin N;  hi : i = k ∨ i = l;  j : Fin N;  h : j ∈ s;  this : j ≠ l ∧ j ≠ k  ⊢ κ ‖x i - x j‖ = κ ‖(rest k l x, x i).2 - (rest k l x, x i).1 j‖ -/ simp [rest, this]
  have e2 (i) (hi : i = k ∨ i = l) : ∏ j ∈ s, (if j = i then 1 else κ ‖x j - x i‖) = F (rest k l x, x i) := by
    rw [← e1 i hi]; /-> ⊢ (∏ j ∈ s, if j = i then 1 else κ ‖x j - x i‖) = ∏ j ∈ s, if i = j then 1 else κ ‖x i - x j‖ -/ simp only [eq_comm, norm_sub_rev]
  have e3 : H (rest k l x) = H x := prod_congr rfl fun i a => prod_congr rfl fun j b => by simp [rest, hs a, hs b]
  rw [e3]
  --> ⊢ κ ‖x k - x l‖ * (κ ‖x k - x l‖ * (… * (… * H x))) = jas κ x
  simp only [jas, split, prod_mul_distrib, e1 k (.inl rfl), e1 l (.inr rfl), e2 k (.inl rfl), e2 l (.inr rfl),
    if_true, if_neg n, if_neg n.symm, H, norm_sub_rev (x l) (x k)]
  --> ⊢ κ ‖x k - x l‖ * (κ ‖x k - x l‖ * (… * (… * ∏ i ∈ s, ∏ j ∈ s, if i = j then 1 else κ ‖x i - x j‖))) = 1 * (κ ‖x k - x l‖ * F (rest k l x, x k)) * (κ ‖x k - x l‖ * (1 * F (rest k l x, x l)) * (F (rest k l x, x k) * (F (rest k l x, x l) * ∏ x_1 ∈ s, ∏ j ∈ s, if x_1 = j then 1 else κ ‖x x_1 - x j‖)))
  ring
end

/-- Symmetric, reflection positive mixtures of network Gaussians. -/
structure Cone (f : X N → ℝ) : Prop where
  mix : Mix f
  sym : Sym f
  rp : ∀ k l, k ≠ l → RP k l f

lemma Cone.mul {f g : X N → ℝ} (a : Cone f) (b : Cone g) : Cone fun x => f x * g x :=
  ⟨a.1.mul b.1, fun σ x => by simp only [a.2 σ, b.2 σ], fun k l n => (a.3 k l n).mul (b.3 k l n) a.1.nonneg⟩
lemma Cone.heat {f : X N → ℝ} (a : Cone f) {β : ℝ} (h : 0 < β) : Cone (heat β f) :=
  ⟨a.1.heat h, a.2.heat, fun k l n => (a.3 k l n).heat a.1 n h⟩
lemma Factor.cone {κ} (h : Factor κ) : Cone (jas (N := N) κ) := ⟨h.mix, jas_sym κ, fun _ _ => h.rp⟩

/-! ## 3. It is enough to bound the energy on the cone (Perron-Frobenius) -/

section
variable {f g m : X N → ℝ} {l β : ℝ}

lemma hasE_one (hl : 0 < l) : HasE l (fun _ : X N => 1) (Zc N l) := ⟨(Tm.const _).in0 hl, by simp [Zc]⟩
lemma wt_bd (hl : 0 < l) : Bd (wt (N := N) l) :=
  ⟨by fun_prop, 1, fun x => by simpa [wt] using mul_nonneg (half_pos hl).le (dot_nonneg x)⟩

lemma heat_alt (x : X N) : heat l f x = (∫ y, f y * wt l (x - y)) / Zc N l := by
  rw [← integral_add_left_eq_self _ x]; /-> ⊢ heat l f x = (∫ (x_1 : X N), f (x + x_1) * wt l (x - (x + x_1)) ∂volume) / Zc N l -/ simp [heat, Ex, wt, dot]

lemma heat_le (hl : 0 < l) (hg : Bd g) {C} (h : ∀ x, ‖f x‖ ≤ C * g x) (x) : ‖heat l f x‖ ≤ C * heat l g x := by
  have k := (hg.hasE hl x).mul C
  --> k : HasE l (fun x_1 => C * g (x + x_1)) (C * (Zc N l * heat l g x))
  rw [heat, norm_div, norm_of_nonneg (Zc_pos hl).le, div_le_iff₀ (Zc_pos hl)]
  --> ⊢ ‖Ex l fun z => f (x + z)‖ ≤ C * heat l g x * Zc N l
  refine (norm_integral_le_of_norm_le k.1 (.of_forall fun z => ?_)).trans_eq (k.2.trans (by ring))
  --> z : X N  ⊢ ‖(fun z => f (x + z)) z * wt l z‖ ≤ (fun x_1 => C * g (x + x_1)) z * wt l z
  rw [norm_mul, norm_of_nonneg (wt_pos _ _).le]
  --> ⊢ ‖(fun z => f (x + z)) z‖ * wt l z ≤ (fun x_1 => C * g (x + x_1)) z * wt l z
  exact mul_le_mul_of_nonneg_right (h _) (wt_pos _ _).le

lemma heat_one (hl : 0 < l) (x : X N) : heat l (fun _ => 1) x = 1 :=
  (div_eq_one_iff_eq (Zc_pos hl).ne').2 (hasE_one hl).2

lemma Bd.heat (h : Bd f) (hl : 0 < l) : Bd (heat l f) := by
  obtain ⟨m, C, h⟩ := h
  --> m : Measurable f;  C : ℝ;  h : ∀ (x : X N), ‖f x‖ ≤ C
  refine ⟨.div_const (StronglyMeasurable.integral_prod_right (Measurable.stronglyMeasurable ?_)).measurable _, C, fun x => ?_⟩
  --> ⊢ Measurable (Function.uncurry fun x y => (fun z => f (x + z)) y * wt l y)
  · fun_prop
  --> x : X N  ⊢ ‖Boson.heat l f x‖ ≤ C
  · simpa [heat_one hl] using heat_le (f := f) (C := C) hl (.const 1) (by simpa using h) x

lemma conv_int (h : Integrable f) (hl : 0 < l) :
    Integrable (fun p : X N × X N => f p.2 * wt l (p.1 - p.2)) (volume.prod volume) :=
  h.convolution_integrand (ContinuousLinearMap.mul ℝ ℝ) (wt_int hl)

lemma heat_int (h : Integrable f) (hl : 0 < l) : Integrable (heat l f) := by
  rw [funext heat_alt]; /-> ⊢ Integrable (fun x => (∫ (y : X N), f y * wt l (x - y)) / Zc N l) volume -/ exact (conv_int h hl).integral_prod_left.div_const _

lemma Bd.int (h : Bd g) (k : Integrable f) : Integrable fun x => g x * f x :=
  h.2.elim fun _ b => k.bdd_mul h.1.aestronglyMeasurable (.of_forall b)

lemma heat_symm (h : Integrable f) (k : Bd g) (hl : 0 < l) : ∫ x, g x * heat l f x = ∫ x, heat l g x * f x := by
  obtain ⟨m, C, k⟩ := k
  --> m : Measurable g;  C : ℝ;  k : ∀ (x : X N), ‖g x‖ ≤ C
  simp only [heat_alt, ← mul_div_assoc, div_mul_eq_mul_div, integral_div, ← integral_const_mul, ← integral_mul_const]
  --> ⊢ (∫ (a : X N) (a_1 : X N), g a * (f a_1 * wt l (a - a_1))) / Zc N l = (∫ (a : X N) (a_1 : X N), g a_1 * wt l (a - a_1) * f a) / Zc N l
  rw [integral_integral_swap (by
    --> ⊢ Integrable (Function.uncurry fun a a_1 => g a * (f a_1 * wt l (a - a_1))) (volume.prod volume)
    exact (conv_int h hl).bdd_mul (f := fun p => g p.1) (m.comp measurable_fst).aestronglyMeasurable (.of_forall fun _ => k _))]
  --> ⊢ (∫ (y : X N) (x : X N), g x * (f y * wt l (x - y))) / Zc N l = …
  congr 2; funext x; congr 1; funext y
  --> x y : X N  ⊢ g y * (f x * wt l (y - x)) = g y * wt l (x - y) * f x
  simp only [wt, dot_sub_l, dot_sub_r]; /-> ⊢ g y * (f x * rexp (-(l / 2) * (dot y y - dot x y - (dot y x - dot x x)))) = g y * rexp (-(l / 2) * (dot x x - dot y x - (dot x y - dot y y))) * f x -/ ring_nf

/-- The growth of the iterates of 1 bounds the transfer operator. -/
lemma perron (hl : 0 < l) (hm : Bd m) (m1 : ∀ x, 1 ≤ m x) {φ : X N → ℝ} (bφ : Bd φ) (iφ : Integrable φ)
    {Λ C : ℝ} (hΛ : 0 < Λ) (H : ∀ n, ∫ x, ((fun g x => m x * heat l g x)^[n] fun _ => 1) x * ‖φ x‖ ≤ C * Λ ^ n) :
    ∫ x, φ x * heat l φ x ≤ Λ * ∫ x, (m x)⁻¹ * φ x * φ x := by
  set T := fun (g : X N → ℝ) x => m x * heat l g x
  have m0 (x) : 0 < m x := one_pos.trans_le (m1 x)
  have mi (x) : ‖(m x)⁻¹‖ ≤ 1 := by rw [norm_of_nonneg (inv_pos.2 (m0 x)).le]; /-> ⊢ (m x)⁻¹ ≤ 1 -/ exact inv_le_one_of_one_le₀ (m1 x)
  have b {g} (h : Bd g) (n) : Bd (T^[n] g) := by
    induction n with
    --> ⊢ Bd (T^[0] g)
    | zero => exact h
    --> k : Bd (T^[n] g)  ⊢ Bd (T^[n + 1] g)
    | succ n k => rw [Function.iterate_succ_apply']; /-> ⊢ Bd (T (T^[n] g)) -/ exact hm.mul (k.heat hl)
  have i (n) : Integrable (T^[n] φ) := by
    induction n with
    --> ⊢ Integrable (T^[0] φ) volume
    | zero => exact iφ
    --> k : Integrable (T^[n] φ) volume  ⊢ Integrable (T^[n + 1] φ) volume
    | succ n k => rw [Function.iterate_succ_apply']; /-> ⊢ Integrable (T (T^[n] φ)) volume -/ exact hm.int (heat_int k hl)
  have I (n k) : Integrable fun x => (m x)⁻¹ * T^[n] φ x * T^[k] φ x := (Bd.mul ⟨hm.1.inv, 1, mi⟩ (b bφ n)).int (i k)
  let a (n) := ∫ x, (m x)⁻¹ * φ x * T^[n] φ x
  have e (n k) : ∫ x, (m x)⁻¹ * T^[n] φ x * T^[k] φ x = a (n + k) := by
    induction n generalizing k with
    --> ⊢ ∫ (x : X N), (m x)⁻¹ * T^[0] φ x * T^[k] φ x = a (0 + k)
    | zero => simp [a]
    | succ n h =>
      --> h : ∀ (k : ℕ), ∫ (x : X N), (m x)⁻¹ * T^[n] φ x * T^[k] φ x = a (n + k)
      --> ⊢ ∫ (x : X N), (m x)⁻¹ * T^[n + 1] φ x * T^[k] φ x = a (n + 1 + k)
      rw [show n + 1 + k = n + (k + 1) by ring, ← h, Function.iterate_succ_apply', Function.iterate_succ_apply']
      --> ⊢ ∫ (x : X N), (m x)⁻¹ * T (T^[n] φ) x * T^[k] φ x = ∫ (x : X N), (m x)⁻¹ * T^[n] φ x * T (T^[k] φ) x
      refine .trans ?_ ((heat_symm (i k) (b bφ n) hl).symm.trans ?_) <;> congr 1 <;> funext x <;>
        have := m0 x <;> simp only [T] <;> field_simp
  have cs (n) (t : ℝ) : 2 * t * a n ≤ a (n + n) + t ^ 2 * a 0 := by
    rw [← e n n, ← show _ = a n from e n 0, ← show _ = a 0 from e 0 0, ← integral_const_mul, ← integral_const_mul,
      ← integral_add (I n n) ((I 0 0).const_mul _)]
    --> ⊢ ∫ (a : X N), 2 * t * ((m a)⁻¹ * T^[n] φ a * T^[0] φ a) ≤ ∫ (a : X N), (m a)⁻¹ * T^[n] φ a * T^[n] φ a + t ^ 2 * ((m a)⁻¹ * T^[0] φ a * T^[0] φ a)
    refine integral_mono ((I n 0).const_mul _) ((I n n).add ((I 0 0).const_mul _)) fun x => ?_
    --> x : X N
    --> ⊢ 2 * t * ((m x)⁻¹ * T^[n] φ x * T^[0] φ x) ≤ (m x)⁻¹ * T^[n] φ x * T^[n] φ x + t ^ 2 * ((m x)⁻¹ * T^[0] φ x * T^[0] φ x)
    have := mul_nonneg (inv_pos.2 (m0 x)).le (sq_nonneg (T^[n] φ x - t * T^[0] φ x))
    --> this : 0 ≤ (m x)⁻¹ * (T^[n] φ x - t * T^[0] φ x) ^ 2
    beta_reduce; linarith
  obtain ⟨D, hD⟩ := bφ.2
  --> D : ℝ;  hD : ∀ (x : X N), ‖φ x‖ ≤ D
  have up (n) : a n ≤ D * (C * Λ ^ n) := by
    have d : ∀ x, ‖T^[n] φ x‖ ≤ D * T^[n] (fun _ => 1) x := by
      induction n with
      --> ⊢ ∀ (x : X N), ‖T^[0] φ x‖ ≤ D * T^[0] (fun x => 1) x
      | zero => simpa using hD
      | succ n k =>
        --> k : ∀ (x : X N), ‖T^[n] φ x‖ ≤ D * T^[n] (fun x => 1) x
        --> ⊢ ∀ (x : X N), ‖T^[n + 1] φ x‖ ≤ D * T^[n + 1] (fun x => 1) x
        intro x
        --> x : X N
        rw [Function.iterate_succ_apply', Function.iterate_succ_apply']
        --> ⊢ ‖T (T^[n] φ) x‖ ≤ D * T (T^[n] fun x => 1) x
        exact (norm_mul_le_of_le (norm_of_nonneg (m0 x).le).le (heat_le hl (b (.const 1) n) k x)).trans_eq (mul_left_comm _ _ _)
    --> d : ∀ (x : X N), ‖T^[n] φ x‖ ≤ D * T^[n] (fun x => 1) x
    refine le_trans ?_ (mul_le_mul_of_nonneg_left (H n) ((norm_nonneg _).trans (hD 0)))
    --> ⊢ a n ≤ D * ∫ (x : X N), T^[n] (fun x => 1) x * ‖φ x‖
    rw [← integral_const_mul]
    --> ⊢ a n ≤ ∫ (a : X N), D * (T^[n] (fun x => 1) a * ‖φ a‖)
    exact integral_mono (I 0 n) (((b (.const 1) n).int iφ.norm).const_mul D) fun x =>
      (le_norm_self _).trans ((norm_mul_le_of_le (norm_mul_le_of_le (mi x) le_rfl) (d x)).trans_eq (by ring))
  have a1 : ∫ x, φ x * heat l φ x = a 1 := by
    simp only [a, Function.iterate_one, T]; congr 1; funext x; have := m0 x; /-> x : X N;  this : 0 < m x  ⊢ φ x * heat l φ x = (m x)⁻¹ * φ x * (m x * heat l φ x) -/ field_simp
  have a0 : 0 ≤ a 0 := by simpa using cs 0 0
  rw [a1]; change a 1 ≤ Λ * a 0
  by_contra! h
  --> h : Λ * a 0 < a 1  ⊢ False
  obtain ⟨s, s0, s1⟩ := exists_between ((lt_div_iff₀' hΛ).2 h)
  --> s : ℝ;  s0 : a 0 < s;  s1 : s < a 1 / Λ
  have sp := a0.trans_lt s0
  --> sp : 0 < s
  obtain ⟨q, q1, hq⟩ : ∃ q, 1 < q ∧ a 1 = q * Λ * s := ⟨a 1 / Λ / s, (one_lt_div sp).2 s1, by field_simp⟩
  have low (k : ℕ) : (q * Λ) ^ 2 ^ k * s ≤ a (2 ^ k) := by
    induction k with
    --> ⊢ (q * Λ) ^ 2 ^ 0 * s ≤ a (2 ^ 0)
    | zero => simp [hq]
    | succ k h =>
      --> h : (q * Λ) ^ 2 ^ k * s ≤ a (2 ^ k)  ⊢ (q * Λ) ^ 2 ^ (k + 1) * s ≤ a (2 ^ (k + 1))
      rw [show 2 ^ (k + 1) = 2 ^ k + 2 ^ k by ring, pow_add]
      --> ⊢ (q * Λ) ^ 2 ^ k * (q * Λ) ^ 2 ^ k * s ≤ a (2 ^ k + 2 ^ k)
      have p : 0 < (q * Λ) ^ 2 ^ k := by positivity
      linarith [cs (2 ^ k) ((q * Λ) ^ 2 ^ k), mul_le_mul_of_nonneg_left h p.le, mul_lt_mul_of_pos_left s0 (mul_pos p p)]
  obtain ⟨k, hk⟩ := pow_unbounded_of_one_lt (D * C / s) q1
  --> k : ℕ;  hk : D * C / s < q ^ k
  have := mul_lt_mul_of_pos_right ((div_lt_iff₀ sp).1 (hk.trans (pow_lt_pow_right₀ q1 k.lt_two_pow_self))) (pow_pos hΛ (2 ^ k))
  --> this : D * C * Λ ^ 2 ^ k < q ^ 2 ^ k * s * Λ ^ 2 ^ k
  have h := (low k).trans (up _)
  --> h : (q * Λ) ^ 2 ^ k * s ≤ D * (C * Λ ^ 2 ^ k)
  rw [mul_pow] at h; /-> h : q ^ 2 ^ k * Λ ^ 2 ^ k * s ≤ D * (C * Λ ^ 2 ^ k) -/ linarith

/-- The reverse Poincaré inequality of the heat kernel. -/
lemma rev_poincare (hg : Bd g) (hl : 0 < l) {G} (hG : IsGrad (heat l g) G) (x) :
    heat l g x ^ 2 + l⁻¹ * dot (G x) (G x) ≤ heat l (fun x => g x * g x) x := by
  have d := (hG.2.2 x (G x)).tendsto_slope_zero_right
  --> d : Tendsto (fun t => t⁻¹ • (heat l g (x + (0 + t) • G x) - heat l g (x + 0 • G x))) (𝓝[>] 0) (𝓝 (dot (G x) (G x)))
  generalize G x = v at *
  --> v : X N
  --> d : Tendsto (fun t => t⁻¹ • (heat l g (x + (0 + t) • v) - heat l g (x + 0 • v))) (𝓝[>] 0) (𝓝 (dot v v))
  --> ⊢ heat l g x ^ 2 + l⁻¹ * dot v v ≤ heat l (fun x => g x * g x) x
  let L (t : ℝ) (z) := exp (l * t * dot z v - l * t ^ 2 * dot v v / 2)
  have cm {f} (h : Bd f) (t) : HasE l (fun z => f (x + z) * L t z) (Zc N l * heat l f (x + t • v)) := by
    have k := h.hasE hl (x + t • v)
    --> k : HasE l (fun z => f (x + t • v + z)) (Zc N l * heat l f (x + t • v))
    have e (z) : f (x + z) * L t z * wt l z = f (x + t • v + (z - t • v)) * wt l (z - t • v) := by
      simp only [add_add_sub_cancel, L, wt, mul_assoc, ← exp_add, dot_sub_l, dot_sub_r, dot_smul_l, dot_smul_r, dot_comm v z]
      --> ⊢ f (x + z) * rexp (l * (t * dot z v) - l * (t ^ 2 * dot v v) / 2 + -(l / 2) * dot z z) = f (x + z) * rexp (-(l / 2) * (dot z z - t * dot z v - t * (dot z v - t * dot v v)))
      ring_nf
    constructor <;> simp only [In, e]
    --> ⊢ Integrable (fun x_1 => f (x + t • v + (x_1 - t • v)) * wt l (x_1 - t • v)) volume
    exacts [Integrable.comp_sub_right k.1 _, (integral_sub_right_eq_self (fun z => f (x + t • v + z) * wt l z) _).trans k.2]
  have c : Tendsto (fun t : ℝ => heat l (fun x => g x * g x) x - heat l g x ^ 2 + l⁻¹ * dot v v * exp (l * t ^ 2 * dot v v))
      (𝓝[>] 0) _ := (Continuous.tendsto (by fun_prop) 0).mono_left nhdsWithin_le_nhds
  --> c : Tendsto (fun t => heat l (fun x => g x * g x) x - heat l g x ^ 2 + l⁻¹ * dot v v * rexp (l * t ^ 2 * dot v v)) (𝓝[>] 0) (𝓝 (heat l (fun x => g x * g x) x - heat l g x ^ 2 + l⁻¹ * dot v v * rexp (l * 0 ^ 2 * dot v v)))
  have := le_of_tendsto_of_tendsto (d.const_mul (2 * l⁻¹)) c (eventually_nhdsWithin_of_forall fun t (ht : 0 < t) => by
    --> t : ℝ;  ht : 0 < t
    --> ⊢ (fun x_1 => 2 * l⁻¹ * x_1⁻¹ • (heat l g (x + (0 + x_1) • v) - heat l g (x + 0 • v))) t ≤ (fun t => heat l (fun x => g x * g x) x - heat l g x ^ 2 + l⁻¹ * dot v v * rexp (l * t ^ 2 * dot v v)) t
    set κ := l⁻¹ * t⁻¹ with hκ
    set y := l * t ^ 2 * dot v v with hy
    set a := heat l g x - κ
    have e (z) : exp y * L (2 * t) z = L t z * L t z := by simp only [L, y, ← exp_add]; /-> ⊢ rexp (l * t ^ 2 * dot v v + (l * (2 * t) * dot z v - l * (2 * t) ^ 2 * dot v v / 2)) = rexp (l * t * dot z v - l * t ^ 2 * dot v v / 2 + (l * t * dot z v - l * t ^ 2 * dot v v / 2)) -/ ring_nf
    have := HasE.zero.le (((((((hg.mul hg).hasE hl x).sub ((hg.hasE hl x).mul (2 * a))).add ((hasE_one hl).mul (a ^ 2))).sub
      ((cm hg t).mul (2 * κ))).add ((cm (.const 1) t).mul (2 * a * κ))).add (((cm (.const 1) (2 * t)).mul (exp y)).mul (κ ^ 2)))
      fun z _ => by simp only [one_mul, e]; /-> z : X N;  x✝ : Good z  ⊢ 0 ≤ g (x + z) * g (x + z) - 2 * a * g (x + z) + a ^ 2 * 1 - 2 * κ * (g (x + z) * L t z) + 2 * a * κ * L t z + κ ^ 2 * (L t z * L t z) -/ linarith [sq_nonneg (g (x + z) - a - κ * L t z)]
    --> this : 0 ≤ Zc N l * heat l (fun x => g x * g x) x - 2 * a * (Zc N l * heat l g x) + a ^ 2 * Zc N l - 2 * κ * (Zc N l * heat l g (x + t • v)) + 2 * a * κ * (Zc N l * heat l (fun x => 1) (x + t • v)) + κ ^ 2 * (rexp y * (Zc N l * heat l (fun x => 1) (x + (2 * t) • v)))
    simp only [heat_one hl, a] at this
    --> this : 0 ≤ … - 2 * (heat l g x - κ) * (Zc N l * heat l g x) + (heat l g x - κ) ^ 2 * Zc N l - … + 2 * (heat l g x - κ) * κ * (Zc N l * 1) + κ ^ 2 * (rexp y * (Zc N l * 1))
    have h1 : 0 ≤ heat l (fun x => g x * g x) x - heat l g x ^ 2 - 2 * κ * (heat l g (x + t • v) - heat l g x) + κ ^ 2 * (exp y - 1) :=
      nonneg_of_mul_nonneg_right (this.trans_eq (by ring)) (Zc_pos (N := N) hl)
    have h2 := mul_le_mul_of_nonneg_right (add_one_le_exp (-y)) (exp_pos y).le
    --> h2 : (-y + 1) * rexp y ≤ rexp (-y) * rexp y
    rw [← exp_add, neg_add_cancel, exp_zero] at h2
    --> h2 : (-y + 1) * rexp y ≤ 1
    have h3 : l⁻¹ * dot v v = κ ^ 2 * y := by rw [hκ, hy]; /-> ⊢ l⁻¹ * dot v v = (l⁻¹ * t⁻¹) ^ 2 * (l * t ^ 2 * dot v v) -/ field_simp
    have h4 := mul_le_mul_of_nonneg_left h2 (sq_nonneg κ)
    --> h4 : κ ^ 2 * ((-y + 1) * rexp y) ≤ κ ^ 2 * 1
    simp only [smul_eq_mul, h3, ← hy, zero_add, zero_smul, add_zero]
    --> ⊢ 2 * l⁻¹ * (t⁻¹ * (heat l g (x + t • v) - heat l g x)) ≤ … + κ ^ 2 * y * rexp y
    rw [hκ] at h1 h4 ⊢; /-> h1 : 0 ≤ … - 2 * (l⁻¹ * t⁻¹) * (heat l g (x + t • v) - heat l g x) + (l⁻¹ * t⁻¹) ^ 2 * (rexp y - 1);  h4 : (l⁻¹ * t⁻¹) ^ 2 * ((-y + 1) * rexp y) ≤ (l⁻¹ * t⁻¹) ^ 2 * 1  ⊢ … ≤ … + (l⁻¹ * t⁻¹) ^ 2 * y * rexp y -/ linarith)
  --> this : 2 * l⁻¹ * dot v v ≤ heat l (fun x => g x * g x) x - heat l g x ^ 2 + l⁻¹ * dot v v * rexp (l * 0 ^ 2 * dot v v)
  simp at this; /-> this : 2 * l⁻¹ * dot v v ≤ heat l (fun x => g x * g x) x - heat l g x ^ 2 + l⁻¹ * dot v v -/ linarith

lemma heat_wt (hl : 0 < l) (hβ : 0 < β) (x : X N) :
    (1 + l⁻¹ * (3 * N * β / 2)) * heat l (wt β) x ≤ wt (β * l / (l + β)) x := by
  have e : heat l (wt β) x = Zc N (l + β) * wt (β * l / (l + β)) x / Zc N l := by
    rw [heat, Ex, ← integral_sub_right_eq_self _ ((β / (l + β)) • x)]
    --> ⊢ (∫ (x_1 : X N), wt β (x + (x_1 - (β / (l + β)) • x)) * wt l (x_1 - (β / (l + β)) • x) ∂volume) / Zc N l = …
    congr 1; rw [Zc, ← integral_mul_const]; congr 1; funext z
    --> z : X N
    --> ⊢ wt β (x + (z - (β / (l + β)) • x)) * wt l (z - (β / (l + β)) • x) = wt (l + β) z * wt (β * l / (l + β)) x
    simp only [wt, ← exp_add, dot_add_l, dot_add_r, dot_sub_l, dot_sub_r, dot_smul_l, dot_smul_r]
    --> ⊢ rexp (-(β / 2) * (dot x x + (dot z x - β / (l + β) * dot x x) + (dot x z + (dot z z - β / (l + β) * dot x z) - β / (l + β) * (dot x x + (dot z x - β / (l + β) * dot x x)))) + -(l / 2) * (dot z z - β / (l + β) * dot x z - β / (l + β) * (dot z x - β / (l + β) * dot x x))) = rexp (-((l + β) / 2) * dot z z + -(β * l / (l + β) / 2) * dot x x)
    congr 1; field_simp; /-> ⊢ -(β * ((l + β) * (dot x x * (l + β) + (dot z x * (l + β) - β * dot x x)) + ((l + β) * ((l + β) * dot x z + ((l + β) * dot z z - β * dot x z)) - β * (dot x x * (l + β) + (dot z x * (l + β) - β * dot x x))))) + -(l * ((l + β) * ((l + β) * dot z z - β * dot x z) - β * (dot z x * (l + β) - β * dot x x))) = (l + β) * (-((l + β) ^ 2 * dot z z) + -(β * dot x x * l)) -/ ring
  have z {l : ℝ} (h : 0 < l) : Zc N l = ((π / (l / 2)) ^ (3 / 2 : ℝ)) ^ N := by
    simp only [Zc, wt_prod]
    --> ⊢ ∫ (x : X N), ∏ i, rexp (-(l / 2) * ‖x i‖ ^ 2) = ((π / (l / 2)) ^ (3 / 2)) ^ N
    rw [integral_fintype_prod_volume_eq_prod fun (_ : Fin N) (a : Space) => exp (-(l / 2) * ‖a‖ ^ 2),
      GaussianFourier.integral_rexp_neg_mul_sq_norm (half_pos h)]
    --> ⊢ ∏ i, (π / (l / 2)) ^ (↑(Module.finrank ℝ Space) / 2) = ((π / (l / 2)) ^ (3 / 2)) ^ N
    simp
  have b : (1 + l⁻¹ * (3 * N * β / 2)) * Zc N (l + β) ≤ Zc N l := by
    have p : 0 < β / l := by positivity
    rw [z hl, z (add_pos hl hβ), show π / (l / 2) = (1 + β / l) * (π / ((l + β) / 2)) by field_simp,
      mul_rpow (by positivity) (by positivity), mul_pow]
    --> ⊢ (1 + l⁻¹ * (3 * ↑N * β / 2)) * ((π / ((l + β) / 2)) ^ (3 / 2)) ^ N ≤ ((1 + β / l) ^ (3 / 2)) ^ N * ((π / ((l + β) / 2)) ^ (3 / 2)) ^ N
    gcongr ?_ * _
    --> ⊢ 1 + l⁻¹ * (3 * ↑N * β / 2) ≤ ((1 + β / l) ^ (3 / 2)) ^ N
    exact le_trans (le_of_eq (by ring)) ((one_add_mul_le_pow (a := 3 / 2 * (β / l)) (by linarith) N).trans
      (pow_le_pow_left₀ (by positivity) (one_add_mul_self_le_rpow_one_add (by linarith) (by norm_num)) N))
  rw [e, ← mul_div_assoc, div_le_iff₀' (Zc_pos hl), ← mul_assoc]
  --> ⊢ (1 + l⁻¹ * (3 * ↑N * β / 2)) * Zc N (l + β) * wt (β * l / (l + β)) x ≤ Zc N l * wt (β * l / (l + β)) x
  exact mul_le_mul_of_nonneg_right b (wt_pos _ _).le

def pot (x : X N) : ℝ := ∑ i, ∑ j, ‖x i - x j‖⁻¹

lemma Tm.in_pot (h : Tm f) (hβ : 0 < β) : In β fun x => f x * pot x :=
  (HasE.sum univ fun i _ => HasE.sum univ fun j _ => (h.in1 hβ i j).hasE).1.congr fun x _ => by
    --> ⊢ ∑ i, ∑ i_1, f x / ‖x i - x i_1‖ = f x * pot x
    simp only [pot, mul_sum, div_eq_mul_inv]

/-- `⟨H - β²|x|²/8⟩ ≥ E` in each state `ψ exp(-β|x|²/4)` with `ψ` in the cone. -/
def ConeBound (N : ℕ) (β E : ℝ) : Prop := ∀ (ψ : X N → ℝ) G, Cone ψ → IsGrad ψ G → ∃ r ≥ 0,
  HasE β (fun x => dot (G x) (G x) - ψ x * ψ x * (pot x + β ^ 2 / 2 * dot x x - 3 * N * β / 2 + 2 * E)) r

lemma Mix.half (h : Mix f) (hβ : 0 < β) : Ex (β / 2) f ≤ 2 ^ Module.finrank ℝ (X N) * Ex β f := by
  have := Measure.integral_comp_smul_of_nonneg volume (fun x => f x * wt (β / 2) x) 2 (hR := by norm_num)
  --> this : ∫ (x : X N), f (2 • x) * wt (β / 2) (2 • x) = (2 ^ Module.finrank ℝ (X N))⁻¹ • ∫ (x : X N), f x * wt (β / 2) x
  rw [← inv_mul_le_iff₀ (by positivity)]
  --> ⊢ (2 ^ Module.finrank ℝ (X N))⁻¹ * Ex (β / 2) f ≤ Ex β f
  refine this.symm.trans_le (integral_mono_of_nonneg (.of_forall fun x => mul_nonneg (h.nonneg _) (wt_pos _ _).le)
    (h.bd.tm.in0 hβ) (.of_forall fun x => mul_le_mul ?_ (exp_le_exp.2 ?_) (wt_pos _ _).le (h.nonneg _)))
  --> x : X N  ⊢ f (2 • x) ≤ f x
  · simpa using h.anti x (s := 1) (t := 2) (by norm_num)
  --> x : X N  ⊢ -(β / 2 / 2) * dot (2 • x) (2 • x) ≤ -(β / 2) * dot x x
  · simp only [dot_smul_l, dot_smul_r]; /-> ⊢ -(β / 2 / 2) * (2 * (2 * dot x x)) ≤ -(β / 2) * dot x x -/ nlinarith [dot_nonneg x]

/-- One step of imaginary time, in the weighted norm. -/
lemma step {E B : ℝ} (H : ConeBound N β E) (hβ : 0 < β) (hE : E ≤ 0) {u : X N → ℝ} (u0 : ∀ x, 0 ≤ u x)
    (uB : ∀ x, u x ≤ B) (uU : ∀ x, Good x → u x ≤ pot x) : ∃ C ≥ 0, ∀ l ≥ 2 * β, ∀ m g : X N → ℝ, Cone m → Cone g →
    (∀ x, m x ≤ exp (l⁻¹ * u x / 2)) → Ex (β * l / (l + β)) (fun x => m x * heat l g x * (m x * heat l g x)) ≤
      (1 - E * l⁻¹ + C * l⁻¹ ^ 2) ^ 2 * Ex (β * l / (l + β)) fun x => g x * g x := by
  refine ⟨2 * β ^ 2 * exp (B / (2 * β)) * 2 ^ Module.finrank ℝ (X N), by positivity, fun l l2 m g hm hg me => ?_⟩
  --> l : ℝ;  l2 : l ≥ 2 * β;  m g : X N → ℝ;  hm : Cone m;  hg : Cone g
  --> me : ∀ (x : X N), m x ≤ rexp (l⁻¹ * u x / 2)
  --> ⊢ … ≤ (1 - E * l⁻¹ + 2 * β ^ 2 * rexp (B / (2 * β)) * 2 ^ Module.finrank ℝ (X N) * l⁻¹ ^ 2) ^ 2 * …
  have hl : 0 < l := by linarith
  set α := β * l / (l + β) with eα
  --> ⊢ (Ex α …) ≤ … * Ex α fun x => g x * g x
  have hα : 0 < α := by positivity
  have c := hg.heat hl
  --> c : Cone (heat l g)
  obtain ⟨G, hG⟩ := c.1.grad
  --> G : X N → X N;  hG : IsGrad (heat l g) G
  obtain ⟨r, r0, hr⟩ := H _ G c hG
  --> r : ℝ;  r0 : r ≥ 0
  --> hr : HasE β (fun x => dot (G x) (G x) - heat l g x * heat l g x * (pot x + β ^ 2 / 2 * dot x x - 3 * ↑N * β / 2 + 2 * E)) r
  have rp := rev_poincare hg.1.bd hl hG
  --> rp : ∀ (x : X N), heat l g x ^ 2 + l⁻¹ * dot (G x) (G x) ≤ heat l (fun x => g x * g x) x
  generalize heat l g = ψ at *
  --> ψ : X N → ℝ;  c : Cone ψ;  hG : IsGrad ψ G
  --> hr : HasE β (fun x => dot (G x) (G x) - ψ x * ψ x * (pot x + β ^ 2 / 2 * dot x x - 3 * ↑N * β / 2 + 2 * E)) r
  --> rp : ∀ (x : X N), ψ x ^ 2 + l⁻¹ * dot (G x) (G x) ≤ heat l (fun x => g x * g x) x
  --> ⊢ (Ex α fun x => m x * ψ x * (m x * ψ x)) ≤ …
  have ρ := (c.mul c).1
  --> ρ : Mix fun x => ψ x * ψ x
  have g2 := (hg.mul hg).1
  --> g2 : Mix fun x => g x * g x
  set s := l⁻¹ * (3 * N * β / 2) with es
  have s0 : 0 ≤ s := by positivity
  set K := (2 * β / l) ^ 2 * exp (B / (2 * β)) with eK
  have i0 := (ρ.bd.tm.in0 hβ).hasE
  --> i0 : HasE β (fun x => ψ x * ψ x) (Ex β fun x => ψ x * ψ x)
  have i1 := ((g2.bd.heat hl).tm.in0 hβ).hasE
  --> i1 : HasE β (heat l fun x => g x * g x) (Ex β (heat l fun x => g x * g x))
  have tr {f : X N → ℝ} (h : Mix f) {γ} (hγ : 0 < γ) : HasE β (fun x => f x * exp ((β - γ) / 2 * dot x x)) (Ex γ f) := by
    have e (x) : f x * exp ((β - γ) / 2 * dot x x) * wt β x = f x * wt γ x := by
      simp only [wt, mul_assoc, ← exp_add]; /-> ⊢ f x * rexp ((β - γ) / 2 * dot x x + -(β / 2) * dot x x) = f x * rexp (-(γ / 2) * dot x x) -/ ring_nf
    constructor <;> simp only [In, e, Ex]; /-> ⊢ Integrable (fun x => f x * wt γ x) volume -/ exact h.bd.tm.in0 hγ
  have h1 := (tr ((hm.mul c).mul (hm.mul c)).1 hα).le (((i1.sub (hr.mul l⁻¹)).add (i0.mul (s - 2 * E * l⁻¹))).add
    ((tr ρ (half_pos hβ)).mul K)) fun x hx => by
      --> x : X N;  hx : Good x
      --> ⊢ m x * ψ x * (m x * ψ x) * rexp ((β - α) / 2 * dot x x) ≤ heat l (fun x => g x * g x) x - l⁻¹ * (dot (G x) (G x) - ψ x * ψ x * (pot x + β ^ 2 / 2 * dot x x - 3 * ↑N * β / 2 + 2 * E)) + (s - 2 * E * l⁻¹) * (ψ x * ψ x) + K * (ψ x * ψ x * rexp ((β - β / 2) / 2 * dot x x))
      have d := dot_nonneg x
      --> d : 0 ≤ dot x x
      have := u0 x
      --> this : 0 ≤ u x
      obtain ⟨q, q0, eq⟩ : ∃ q ≥ 0, q = u x / (2 * β) + (β - β / 2) / 2 * dot x x := ⟨_, by rw [sub_half]; positivity, rfl⟩
      have e : 2 * β / l * q = l⁻¹ * (u x + β ^ 2 / 2 * dot x x) := by rw [eq]; field_simp; /-> ⊢ 2 * u x + β ^ 2 * (2 - 1) * dot x x = 2 * u x + β ^ 2 * dot x x -/ ring
      have a : m x * m x * exp ((β - α) / 2 * dot x x) ≤ exp (2 * β / l * q) := by
        have : β - α ≤ β ^ 2 / l := (show β - α = β ^ 2 / (l + β) by rw [eα]; field_simp; ring).trans_le (by gcongr; /-> ⊢ l ≤ l + β -/ linarith)
        calc _ ≤ exp (l⁻¹ * u x / 2) * exp (l⁻¹ * u x / 2) * exp (β ^ 2 / l / 2 * dot x x) := by
              have := me x; have := hm.1.nonneg x; /-> this✝ : m x ≤ rexp (l⁻¹ * u x / 2);  this : 0 ≤ m x -/ gcongr
          _ = _ := by simp only [← exp_add, e]; /-> ⊢ rexp (l⁻¹ * u x / 2 + l⁻¹ * u x / 2 + β ^ 2 / l / 2 * dot x x) = rexp (l⁻¹ * (u x + β ^ 2 / 2 * dot x x)) -/ ring_nf
      have b (t : ℝ) (t0 : 0 ≤ t) (t1 : t ≤ 1) : exp (t * q) ≤ 1 + t * q + t ^ 2 * exp q := by
        have S (y : ℝ) := (hasSum_nat_add_iff' 2).2 (NormedSpace.expSeries_div_hasSum_exp y)
        --> S : ∀ (y : ℝ), HasSum (fun n => y ^ (n + 2) / ↑(n + 2).factorial) (NormedSpace.exp y - ∑ i ∈ range 2, y ^ i / ↑i.factorial)
        have := hasSum_le (fun n => by
          --> n : ℕ  ⊢ (t * q) ^ (n + 2) / ↑(n + 2).factorial ≤ t ^ 2 * (q ^ (n + 2) / ↑(n + 2).factorial)
          rw [mul_pow, mul_div_assoc]
          --> ⊢ t ^ (n + 2) * (q ^ (n + 2) / ↑(n + 2).factorial) ≤ t ^ 2 * (q ^ (n + 2) / ↑(n + 2).factorial)
          exact mul_le_mul_of_nonneg_right (pow_le_pow_of_le_one t0 t1 (by omega)) (by positivity)) (S (t * q)) ((S q).mul_left (t ^ 2))
        --> this : NormedSpace.exp (t * q) - ∑ i ∈ range 2, (t * q) ^ i / ↑i.factorial ≤ t ^ 2 * (NormedSpace.exp q - ∑ i ∈ range 2, q ^ i / ↑i.factorial)
        simp [sum_range_succ, ← exp_eq_exp_ℝ] at this
        --> this : rexp (t * q) ≤ t ^ 2 * (rexp q - (1 + q)) + (1 + t * q)
        linarith [mul_nonneg (sq_nonneg t) q0, sq_nonneg t]
      replace b := a.trans (b _ (by positivity) ((div_le_one hl).2 l2))
      --> b : m x * m x * rexp ((β - α) / 2 * dot x x) ≤ 1 + 2 * β / l * q + (2 * β / l) ^ 2 * rexp q
      replace b : _ ≤ 1 + l⁻¹ * (pot x + β ^ 2 / 2 * dot x x) + K * exp ((β - β / 2) / 2 * dot x x) := b.trans (by
        --> ⊢ 1 + 2 * β / l * q + (2 * β / l) ^ 2 * rexp q ≤ 1 + l⁻¹ * (pot x + β ^ 2 / 2 * dot x x) + K * rexp ((β - β / 2) / 2 * dot x x)
        rw [e, eq, exp_add, eK, ← mul_assoc]; have := uU x hx; have := uB x; /-> this✝ : u x ≤ pot x;  this : u x ≤ B  ⊢ 1 + l⁻¹ * (u x + β ^ 2 / 2 * dot x x) + (2 * β / l) ^ 2 * rexp (u x / (2 * β)) * rexp ((β - β / 2) / 2 * dot x x) ≤ … + (2 * β / l) ^ 2 * rexp (B / (2 * β)) * rexp ((β - β / 2) / 2 * dot x x) -/ gcongr)
      --> b : … ≤ 1 + l⁻¹ * (pot x + β ^ 2 / 2 * dot x x) + K * rexp ((β - β / 2) / 2 * dot x x)
      have := mul_le_mul_of_nonneg_left b (ρ.nonneg x)
      --> this : ψ x * ψ x * (m x * m x * rexp ((β - α) / 2 * dot x x)) ≤ ψ x * ψ x * (1 + l⁻¹ * (pot x + β ^ 2 / 2 * dot x x) + K * rexp ((β - β / 2) / 2 * dot x x))
      rw [es]; /-> ⊢ … ≤ … + (l⁻¹ * (3 * ↑N * β / 2) - 2 * E * l⁻¹) * (ψ x * ψ x) + … -/ linarith [rp x]
  --> h1 : (Ex α fun x => m x * ψ x * (m x * ψ x)) ≤ (Ex β (heat l fun x => g x * g x) - l⁻¹ * r + (s - 2 * E * l⁻¹) * Ex β fun x => ψ x * ψ x) + K * Ex (β / 2) fun x => ψ x * ψ x
  have h2 := i0.le i1 fun x _ => by linarith [rp x, mul_nonneg (inv_pos.2 hl).le (dot_nonneg (G x))]
  --> h2 : (Ex β fun x => ψ x * ψ x) ≤ Ex β (heat l fun x => g x * g x)
  have h3 : (1 + s) * Ex β (heat l fun x => g x * g x) ≤ Ex α fun x => g x * g x := by
    rw [Ex, ← heat_symm (wt_int hβ) g2.bd hl, ← integral_const_mul]
    --> ⊢ ∫ (a : X N), (1 + s) * (g a * g a * heat l (wt β) a) ≤ Ex α fun x => g x * g x
    exact integral_mono ((g2.bd.int (heat_int (wt_int hβ) hl)).const_mul _) (g2.bd.tm.in0 hα) fun x =>
      (mul_left_comm _ _ _).trans_le (mul_le_mul_of_nonneg_left (heat_wt hl hβ x) (g2.nonneg x))
  have h4 := mul_le_mul_of_nonneg_left (ρ.half hβ) (show 0 ≤ K by positivity)
  --> h4 : (K * Ex (β / 2) fun x => ψ x * ψ x) ≤ K * (2 ^ Module.finrank ℝ (X N) * Ex β fun x => ψ x * ψ x)
  have h5 : 0 ≤ Ex β fun x => ψ x * ψ x := Ex_nonneg ρ.nonneg
  have h6 : Ex β (fun x => ψ x * ψ x) ≤ Ex α fun x => g x * g x := by linarith [mul_nonneg s0 (h5.trans h2)]
  have p : 0 ≤ -E * l⁻¹ + K * 2 ^ Module.finrank ℝ (X N) / 2 := by have := neg_nonneg.2 hE; /-> this : 0 ≤ -E -/ positivity
  have h7 := mul_le_mul_of_nonneg_left h6 p
  --> h7 : ((-E * l⁻¹ + K * 2 ^ Module.finrank ℝ (X N) / 2) * Ex β fun x => ψ x * ψ x) ≤ (-E * l⁻¹ + K * 2 ^ Module.finrank ℝ (X N) / 2) * Ex α fun x => g x * g x
  have h8 := mul_nonneg (mul_nonneg p p) (h5.trans h6)
  --> h8 : 0 ≤ (-E * l⁻¹ + K * 2 ^ Module.finrank ℝ (X N) / 2) * (-E * l⁻¹ + K * 2 ^ Module.finrank ℝ (X N) / 2) * Ex α fun x => g x * g x
  have h9 := mul_le_mul_of_nonneg_left h2 s0
  --> h9 : (s * Ex β fun x => ψ x * ψ x) ≤ s * Ex β (heat l fun x => g x * g x)
  rw [eK] at h1 h4 h7 h8
  --> h1 : … ≤ … + (2 * β / l) ^ 2 * rexp (B / (2 * β)) * Ex (β / 2) fun x => ψ x * ψ x
  --> h4 : ((2 * β / l) ^ 2 * rexp (B / (2 * β)) * Ex (β / 2) fun x => ψ x * ψ x) ≤ (2 * β / l) ^ 2 * rexp (B / (2 * β)) * …
  --> h7 : ((-E * l⁻¹ + (2 * β / l) ^ 2 * rexp (B / (2 * β)) * 2 ^ Module.finrank ℝ (X N) / 2) * Ex β fun x => ψ x * ψ x) ≤ (-E * l⁻¹ + (2 * β / l) ^ 2 * rexp (B / (2 * β)) * 2 ^ Module.finrank ℝ (X N) / 2) * Ex α fun x => g x * g x
  --> h8 : 0 ≤ (-E * l⁻¹ + (2 * β / l) ^ 2 * rexp (B / (2 * β)) * 2 ^ Module.finrank ℝ (X N) / 2) * (-E * l⁻¹ + (2 * β / l) ^ 2 * rexp (B / (2 * β)) * 2 ^ Module.finrank ℝ (X N) / 2) * Ex α fun x => g x * g x
  linear_combination h1 + h3 + h4 + 2 * h7 + h8 + h9 + mul_nonneg (inv_pos.2 hl).le r0

variable {φ : X N → ℝ}

lemma shift_bound (hφ : ContDiff ℝ 1 φ) (hc : HasCompactSupport φ) (z : X N) :
    (∫ x, φ x ^ 2) - (∫ x, fderiv ℝ φ x z ^ 2) / 2 ≤ ∫ x, φ x * φ (x + z) := by
  have c := hφ.continuous
  --> c : Continuous φ
  have c' := hφ.continuous_fderiv one_ne_zero
  --> c' : Continuous (fderiv ℝ φ)
  have sq {f : X N → ℝ} (a : Continuous f) (b : HasCompactSupport f) : Integrable fun x => f x ^ 2 :=
    (a.memLp_of_hasCompactSupport b).integrable_sq
  have i0 := sq c hc
  --> i0 : Integrable (fun x => φ x ^ 2) volume
  have i1 := sq (f := fun x => fderiv ℝ φ x z) (by fun_prop) (hc.fderiv_apply ℝ z)
  --> i1 : Integrable (fun x => (fderiv ℝ φ x) z ^ 2) volume
  have i2 : Integrable fun x => φ x * φ (x + z) := Continuous.integrable_of_hasCompactSupport (by fun_prop) hc.mul_right
  have e (y) := integral_add_right_eq_self (μ := volume) (fun x => fderiv ℝ φ x z ^ 2) y
  --> e : ∀ (y : X N), ∫ (x : X N), (fderiv ℝ φ (x + y)) z ^ 2 = ∫ (x : X N), (fderiv ℝ φ x) z ^ 2
  have I : Integrable (fun p : ℝ × X N => fderiv ℝ φ (p.2 + p.1 • z) z ^ 2) ((volume.restrict (Set.Ioc 0 1)).prod volume) :=
    (integrable_prod_iff (Continuous.aestronglyMeasurable (by fun_prop))).2
      ⟨.of_forall fun t => i1.comp_add_right (t • z), by simp [e]⟩
  have := integral_mono (((i0.comp_add_right z).add i0).sub (i2.const_mul 2)) I.integral_prod_right fun x => by
    --> x : X N
    --> ⊢ (((fun t => φ (t + z) ^ 2) + fun x => φ x ^ 2) - fun x => 2 * (φ x * φ (x + z))) x ≤ ∫ (x_1 : ℝ) in Set.Ioc 0 1, (fderiv ℝ φ ((x_1, x).2 + (x_1, x).1 • z)) z ^ 2
    set a := φ (x + z) - φ x with ha
    have d (t : ℝ) : HasDerivAt (fun t : ℝ => 2 * a * φ (x + t • z) - t * a ^ 2) (2 * a * fderiv ℝ φ (x + t • z) z - 1 * a ^ 2) t :=
      (((hφ.differentiable one_ne_zero _).hasFDerivAt.comp_hasDerivAt t
        ((((hasDerivAt_id' t).smul_const z).const_add x).congr_deriv (one_smul _ _))).const_mul _).sub ((hasDerivAt_id' t).mul_const _)
    have h := intervalIntegral.integral_eq_sub_of_hasDerivAt (a := 0) (b := 1) (fun t _ => d t) (Continuous.intervalIntegrable (by fun_prop) _ _)
    --> h : ∫ (y : ℝ) in 0..1, 2 * a * (fderiv ℝ φ (x + y • z)) z - 1 * a ^ 2 = 2 * a * φ (x + 1 • z) - 1 * a ^ 2 - (2 * a * φ (x + 0 • z) - 0 * a ^ 2)
    simp only [Pi.sub_apply, Pi.add_apply, ← intervalIntegral.integral_of_le zero_le_one]
    --> ⊢ φ (x + z) ^ 2 + φ x ^ 2 - 2 * (φ x * φ (x + z)) ≤ ∫ (x_1 : ℝ) in 0..1, (fderiv ℝ φ (x + x_1 • z)) z ^ 2
    refine le_trans (le_of_eq (.trans (by simp [ha]; ring) h.symm)) (intervalIntegral.integral_mono zero_le_one
      (Continuous.intervalIntegrable (by fun_prop) _ _) (Continuous.intervalIntegrable (by fun_prop) _ _) fun t => ?_)
    --> t : ℝ  ⊢ 2 * a * (fderiv ℝ φ (x + t • z)) z - 1 * a ^ 2 ≤ (fderiv ℝ φ (x + t • z)) z ^ 2
    beta_reduce; linarith [sq_nonneg (a - fderiv ℝ φ (x + t • z) z)]
  --> this : ∫ (x : X N), (((fun t => φ (t + z) ^ 2) + fun x => φ x ^ 2) - fun x => 2 * (φ x * φ (x + z))) x ≤ ∫ (x : X N), ∫ (x_1 : ℝ) in Set.Ioc 0 1, (fderiv ℝ φ ((x_1, x).2 + (x_1, x).1 • z)) z ^ 2
  rw [← integral_prod_symm _ I, integral_prod _ I, integral_sub' ((i0.comp_add_right z).add i0) (i2.const_mul 2),
    integral_add' (i0.comp_add_right z) i0, integral_const_mul, integral_add_right_eq_self (fun x => φ x ^ 2)] at this
  --> this : (∫ (x : X N), φ x ^ 2 ∂volume + ∫ (a : X N), φ a ^ 2) - 2 * ∫ (a : X N), φ a * φ (a + z) ≤ ∫ (x : ℝ) in Set.Ioc 0 1, ∫ (y : X N), (fderiv ℝ φ ((x, y).2 + (x, y).1 • z)) z ^ 2
  simp [e] at this; /-> this : ∫ (x : X N), φ x ^ 2 ∂volume + ∫ (x : X N), φ x ^ 2 ≤ (∫ (x : X N), (fderiv ℝ φ x) z ^ 2) + 2 * ∫ (a : X N), φ a * φ (a + z) -/ linarith

lemma second_moment (hl : 0 < l) (x : X N) :
    HasE l (fun z => fderiv ℝ φ x z ^ 2) (2 * l⁻¹ * Zc N l * kinetic (fun _ => 1) φ x) := by
  let v : X N := fun i => WithLp.toLp 2 fun k => fderiv ℝ φ x (Pi.single i (EuclideanSpace.single k 1))
  have e (z : X N) : fderiv ℝ φ x z = dot z v := by
    have : z = ∑ i, ∑ k, z i k • (Pi.single i (EuclideanSpace.single k 1) : X N) := by
      ext i k; /-> i : Fin N;  k : Fin 3  ⊢ (z i).ofLp k = ((∑ i, ∑ k, (z i).ofLp k • Pi.single i (EuclideanSpace.single k 1)) i).ofLp k -/ simp [Pi.single_apply]
    conv_lhs => rw [this]
    --> ⊢ (fderiv ℝ φ x) (∑ i, ∑ k, (z i).ofLp k • Pi.single i (EuclideanSpace.single k 1)) = dot z v
    simp [dot, v, PiLp.inner_apply, mul_comm]
  have k : kinetic (fun _ => 1) φ x = dot v v / 2 := by
    simp [kinetic, dot, v, EuclideanSpace.norm_sq_eq, sum_div]
  --> k : kinetic (fun x => 1) φ x = dot v v / 2
  have := ibp hl (.dotc v) (.const (dot v v)) (v := v) fun z => by
    --> z : X N  ⊢ HasDerivAt (fun t => dot (z + t • v) v) (dot v v) 0
    simpa using (hasDerivAt_id' (0 : ℝ)).mul_const (dot v v)
  --> this : HasE l (fun x => dot v v - l * (dot x v * dot x v)) 0
  exact ((((hasE_one hl).mul (dot v v)).sub this).mul l⁻¹).congr (fun z _ => by rw [e]; field_simp; ring) (by rw [k]; /-> ⊢ l⁻¹ * (dot v v * Zc N l - 0) = 2 * l⁻¹ * Zc N l * (dot v v / 2) -/ ring)

lemma kinetic_int (hφ : ContDiff ℝ 1 φ) (hc : HasCompactSupport φ) : Integrable (kinetic (fun _ => 1) φ) :=
  integrable_finsetSum _ fun i _ => integrable_finsetSum _ fun k _ =>
    (((hφ.continuous_fderiv one_ne_zero).clm_apply continuous_const).memLp_of_hasCompactSupport
      (hc.fderiv_apply ℝ _)).integrable_sq.div_const _

lemma heat_lower (hφ : ContDiff ℝ 1 φ) (hc : HasCompactSupport φ) (hl : 0 < l) :
    (∫ x, φ x ^ 2) - l⁻¹ * ∫ x, kinetic (fun _ => 1) φ x ≤ ∫ x, φ x * heat l φ x := by
  have c := hφ.continuous
  --> c : Continuous φ
  have c' := hφ.continuous_fderiv one_ne_zero
  --> c' : Continuous (fderiv ℝ φ)
  obtain ⟨C, hC⟩ := c.bounded_above_of_compact_support hc
  --> C : ℝ;  hC : ∀ (x : X N), ‖φ x‖ ≤ C
  have s := second_moment (φ := φ) hl
  --> s : ∀ (x : X N), HasE l (fun z => (fderiv ℝ φ x) z ^ 2) (2 * l⁻¹ * Zc N l * kinetic (fun x => 1) φ x)
  have I : Integrable (fun p : X N × X N => fderiv ℝ φ p.1 p.2 ^ 2 * wt l p.2) (volume.prod volume) :=
    (integrable_prod_iff (Continuous.aestronglyMeasurable (by fun_prop))).2 ⟨.of_forall fun x => (s x).1, by
      --> ⊢ Integrable (fun x => ∫ (y : X N), ‖(fderiv ℝ φ (x, y).1) (x, y).2 ^ 2 * wt l (x, y).2‖) volume
      simpa [abs_of_pos (wt_pos _ _), (s _).2] using (kinetic_int hφ hc).const_mul (2 * l⁻¹ * Zc N l)⟩
  have J : Integrable (fun p : X N × X N => φ p.1 * φ (p.1 + p.2) * wt l p.2) (volume.prod volume) :=
    (((c.integrable_of_hasCompactSupport hc).mul_prod (wt_int hl)).bdd_mul (f := fun p => φ (p.1 + p.2))
      (Continuous.aestronglyMeasurable (by fun_prop)) (.of_forall fun _ => hC _)).congr (.of_forall fun _ => by beta_reduce; /-> x✝ : X N × X N  ⊢ φ (x✝.1 + x✝.2) * (φ x✝.1 * wt l x✝.2) = φ x✝.1 * φ (x✝.1 + x✝.2) * wt l x✝.2 -/ ring)
  have := integral_mono ((wt_int hl).const_mul (∫ x, φ x ^ 2)) (J.integral_prod_right.add (I.integral_prod_right.div_const 2))
    fun z => by
      --> z : X N
      --> ⊢ (∫ (x : X N), φ x ^ 2) * wt l z ≤ ((fun y => ∫ (x : X N), φ (x, y).1 * φ ((x, y).1 + (x, y).2) * wt l (x, y).2) + fun x => (∫ (x_1 : X N), (fderiv ℝ φ (x_1, x).1) (x_1, x).2 ^ 2 * wt l (x_1, x).2) / 2) z
      simp only [Pi.add_apply, integral_mul_const]
      --> ⊢ (∫ (x : X N), φ x ^ 2) * wt l z ≤ (∫ (a : X N), φ a * φ (a + z)) * wt l z + (∫ (a : X N), (fderiv ℝ φ a) z ^ 2) * wt l z / 2
      linarith [mul_le_mul_of_nonneg_right (shift_bound hφ hc z) (wt_pos l z).le]
  --> this : ∫ (x : X N), (∫ (x : X N), φ x ^ 2) * wt l x ≤ ∫ (x : X N), ((fun y => ∫ (x : X N), φ (x, y).1 * φ ((x, y).1 + (x, y).2) * wt l (x, y).2) + fun x => (∫ (x_1 : X N), (fderiv ℝ φ (x_1, x).1) (x_1, x).2 ^ 2 * wt l (x_1, x).2) / 2) x
  rw [integral_add' J.integral_prod_right (I.integral_prod_right.div_const 2), integral_div,
    ← integral_prod_symm _ I, integral_prod _ I, ← integral_prod_symm _ J, integral_prod _ J] at this
  --> this : … ≤ (∫ (x : X N) (y : X N), …) + (∫ (x : X N) (y : X N), (fderiv ℝ φ (x, y).1) (x, y).2 ^ 2 * wt l (x, y).2) / 2
  simp only [(s _).2, mul_assoc, integral_const_mul, (Bd.hasE ⟨c.measurable, C, hC⟩ hl _).2, mul_left_comm (φ _) (Zc N l)] at this
  --> this : (∫ (x : X N), φ x ^ 2) * ∫ (a : X N), wt l a ≤ (Zc N l * ∫ (a : X N), φ a * heat l φ a) + 2 * (l⁻¹ * (Zc N l * ∫ (a : X N), kinetic (fun x => 1) φ a)) / 2
  rw [← Zc] at this
  --> this : (∫ (x : X N), φ x ^ 2) * Zc N l ≤ …
  exact le_of_mul_le_mul_left (by linarith) (Zc_pos (N := N) hl)

lemma dominated (c : Continuous φ) (hc : HasCompactSupport φ) (β) : Bd fun x => φ x * (wt β x)⁻¹ :=
  have h := c.mul ((wt_cont β).inv₀ fun x => (wt_pos β x).ne')
  ⟨h.measurable, h.bounded_above_of_compact_support hc.mul_right⟩

lemma bounded_potential {E : ℝ} (H : ConeBound N β E) (hβ : 0 < β) (hE : E ≤ 0) {u : X N → ℝ} (ub : Bd u)
    (u0 : ∀ x, 0 ≤ u x) (uU : ∀ x, Good x → u x ≤ pot x)
    (um : ∀ δ > 0, ∃ m, Cone m ∧ ∀ x, 1 + δ * u x / 2 ≤ m x ∧ m x ≤ exp (δ * u x / 2))
    (hφ : ContDiff ℝ 1 φ) (hc : HasCompactSupport φ) :
    E * (∫ x, φ x ^ 2) + (∫ x, u x * φ x ^ 2) / 2 ≤ ∫ x, kinetic (fun _ => 1) φ x := by
  obtain ⟨B, uB⟩ := ub.2
  --> B : ℝ;  uB : ∀ (x : X N), ‖u x‖ ≤ B
  replace uB (x) := (le_norm_self _).trans (uB x)
  --> uB : ∀ (x : X N), u x ≤ B
  obtain ⟨C, C0, hC⟩ := step H hβ hE u0 uB uU
  --> C : ℝ;  C0 : C ≥ 0
  --> hC : ∀ l ≥ 2 * β, ∀ (m g : X N → ℝ), Cone m → Cone g → (∀ (x : X N), m x ≤ rexp (l⁻¹ * u x / 2)) → (Ex (β * l / (l + β)) fun x => m x * heat l g x * (m x * heat l g x)) ≤ (1 - E * l⁻¹ + C * l⁻¹ ^ 2) ^ 2 * Ex (β * l / (l + β)) fun x => g x * g x
  have c := hφ.continuous
  --> c : Continuous φ
  have bφ : Bd φ := ⟨c.measurable, c.bounded_above_of_compact_support hc⟩
  have iφ : Integrable φ := c.integrable_of_hasCompactSupport hc
  have i2 : Integrable fun x => φ x ^ 2 := by simpa only [sq] using bφ.int iφ
  set n := ∫ x, φ x ^ 2
  --> ⊢ E * n + (∫ (x : X N), u x * φ x ^ 2) / 2 ≤ ∫ (x : Fin N → Space), kinetic (fun x => 1) φ x
  set U := ∫ x, u x * φ x ^ 2
  --> ⊢ E * n + U / 2 ≤ ∫ (x : Fin N → Space), kinetic (fun x => 1) φ x
  have := le_of_tendsto ((Continuous.tendsto (f := fun δ : ℝ => (E - C * δ) * n + (1 - E * δ + C * δ ^ 2) * (U / 2 - δ * B ^ 2 / 4 * n))
    (by fun_prop) 0).comp tendsto_inv_atTop_zero) (b := ∫ x, kinetic (fun _ => 1) φ x)
  --> this : (∀ᶠ (c : ℝ) in atTop, ((fun δ => (E - C * δ) * n + (1 - E * δ + C * δ ^ 2) * (U / 2 - δ * B ^ 2 / 4 * n)) ∘ fun r => r⁻¹) c ≤ ∫ (x : Fin N → Space), kinetic (fun x => 1) φ x) → (E - C * 0) * n + (1 - E * 0 + C * 0 ^ 2) * (U / 2 - 0 * B ^ 2 / 4 * n) ≤ ∫ (x : Fin N → Space), kinetic (fun x => 1) φ x
  refine le_trans (by simp) (this ?_)
  --> ⊢ ∀ᶠ (c : ℝ) in atTop, ((fun δ => (E - C * δ) * n + (1 - E * δ + C * δ ^ 2) * (U / 2 - δ * B ^ 2 / 4 * n)) ∘ fun r => r⁻¹) c ≤ …
  filter_upwards [eventually_ge_atTop (2 * β)] with l l2
  --> l : ℝ;  l2 : 2 * β ≤ l
  --> ⊢ ((fun δ => (E - C * δ) * n + (1 - E * δ + C * δ ^ 2) * (U / 2 - δ * B ^ 2 / 4 * n)) ∘ fun r => r⁻¹) l ≤ ∫ (x : Fin N → Space), kinetic (fun x => 1) φ x
  have hl : 0 < l := by linarith
  obtain ⟨m, hm, me⟩ := um l⁻¹ (by positivity)
  --> m : X N → ℝ;  hm : Cone m;  me : ∀ (x : X N), 1 + l⁻¹ * u x / 2 ≤ m x ∧ m x ≤ rexp (l⁻¹ * u x / 2)
  have m1 (x) : 1 ≤ m x := (le_add_of_nonneg_right (by have := u0 x; positivity)).trans (me x).1
  replace hC := fun g hg => hC l l2 m g hm hg fun x => (me x).2
  --> hC : ∀ (g : X N → ℝ), Cone g → …
  set Λ := 1 - E * l⁻¹ + C * l⁻¹ ^ 2 with eΛ
  have hΛ : 0 < Λ := by have := neg_nonneg.2 hE; rw [eΛ, sub_eq_add_neg, ← neg_mul]; /-> this : 0 ≤ -E  ⊢ 0 < 1 + -E * l⁻¹ + C * l⁻¹ ^ 2 -/ positivity
  set α := β * l / (l + β)
  have hα : 0 < α := by positivity
  obtain ⟨D, hD⟩ := (dominated c hc α).2
  --> D : ℝ;  hD : ∀ (x : X N), ‖(fun x => φ x * (wt α x)⁻¹) x‖ ≤ D
  have p := perron hl hm.1.bd m1 bφ iφ hΛ (C := D * Zc N α) fun k => by
    --> k : ℕ  ⊢ ∫ (x : X N), (fun g x => m x * heat l g x)^[k] (fun x => 1) x * ‖φ x‖ ≤ D * Zc N α * Λ ^ k
    have : (fun g => Cone g ∧ Ex α (fun x => g x * g x) ≤ (Λ ^ k) ^ 2 * Zc N α) ((fun g x => m x * heat l g x)^[k] fun _ => 1) := by
      induction k with
      --> ⊢ (fun g => Cone g ∧ (Ex α fun x => g x * g x) ≤ (Λ ^ 0) ^ 2 * Zc N α) ((fun g x => m x * heat l g x)^[0] fun x => 1)
      | zero => exact ⟨⟨.one, fun _ _ => rfl, fun k l _ => RPe.of_rest (f := fun _ => .ofReal 1) measurable_const⟩, by simp [Ex, Zc]⟩
      | succ k h =>
        --> h : (fun g => Cone g ∧ (Ex α fun x => g x * g x) ≤ (Λ ^ k) ^ 2 * Zc N α) ((fun g x => m x * heat l g x)^[k] fun x => 1)
        --> ⊢ (fun g => Cone g ∧ (Ex α fun x => g x * g x) ≤ (Λ ^ (k + 1)) ^ 2 * Zc N α) ((fun g x => m x * heat l g x)^[k + 1] fun x => 1)
        rw [Function.iterate_succ_apply']
        --> ⊢ … fun x => m x * heat l ((fun g x => m x * heat l g x)^[k] fun x => 1) x
        exact ⟨hm.mul (h.1.heat hl), (hC _ h.1).trans ((mul_le_mul_of_nonneg_left h.2 (sq_nonneg _)).trans_eq (by ring))⟩
    --> this : (fun g => Cone g ∧ (Ex α fun x => g x * g x) ≤ (Λ ^ k) ^ 2 * Zc N α) ((fun g x => m x * heat l g x)^[k] fun x => 1)
    generalize ((fun g x => m x * heat l g x)^[k] fun _ => 1) = g at this
    --> g : X N → ℝ;  this : Cone g ∧ (Ex α fun x => g x * g x) ≤ (Λ ^ k) ^ 2 * Zc N α
    --> ⊢ ∫ (x : X N), g x * ‖φ x‖ ≤ D * Zc N α * Λ ^ k
    obtain ⟨hg, e⟩ := this
    --> this : (∀ᶠ (c : ℝ) in atTop, ((fun δ => (E - C * δ) * n + (1 - E * δ + C * δ ^ 2) * (U / 2 - δ * B ^ 2 / 4 * n)) ∘ fun r => r⁻¹) c ≤ ∫ (x : Fin N → Space), kinetic (fun x => 1) φ x) → (E - C * 0) * n + (1 - E * 0 + C * 0 ^ 2) * (U / 2 - 0 * B ^ 2 / 4 * n) ≤ ∫ (x : Fin N → Space), kinetic (fun x => 1) φ x
    --> hg : Cone g;  e : (Ex α fun x => g x * g x) ≤ (Λ ^ k) ^ 2 * Zc N α
    have i := (hg.1.bd.tm.in0 hα).hasE
    --> i : HasE α g (Ex α g)
    have := (i.mul (2 * Λ ^ k)).le (((hg.mul hg).1.bd.tm.in0 hα).hasE.add ((hasE_one hα).mul ((Λ ^ k) ^ 2)))
      fun x _ => by linarith [sq_nonneg (g x - Λ ^ k)]
    --> this : 2 * Λ ^ k * Ex α g ≤ (Ex α fun x => g x * g x) + (Λ ^ k) ^ 2 * Zc N α
    have : Ex α g ≤ Zc N α * Λ ^ k := le_of_mul_le_mul_left (by linarith) (pow_pos hΛ k)
    rw [mul_assoc]
    --> ⊢ ∫ (x : X N), g x * ‖φ x‖ ≤ D * (Zc N α * Λ ^ k)
    refine le_trans ?_ ((i.mul D).2.trans_le (mul_le_mul_of_nonneg_left this ((norm_nonneg _).trans (hD 0))))
    --> ⊢ ∫ (x : X N), g x * ‖φ x‖ ≤ ∫ (x : X N), D * g x * wt α x
    refine integral_mono (hg.1.bd.int iφ.norm) (i.mul D).1 fun x => ?_
    --> x : X N  ⊢ g x * ‖φ x‖ ≤ D * g x * wt α x
    have := hD x
    --> this : ‖(fun x => φ x * (wt α x)⁻¹) x‖ ≤ D
    rw [norm_mul, norm_inv, norm_of_nonneg (wt_pos _ _).le, mul_inv_le_iff₀ (wt_pos _ _)] at this
    --> this : ‖φ x‖ ≤ D * wt α x
    beta_reduce; linarith [mul_le_mul_of_nonneg_left this (hg.1.nonneg x)]
  --> p : ∫ (x : X N), φ x * heat l φ x ≤ Λ * ∫ (x : X N), (m x)⁻¹ * φ x * φ x
  have q : ∫ x, (m x)⁻¹ * φ x * φ x ≤ (1 + (l⁻¹ * B / 2) ^ 2) * n - l⁻¹ / 2 * U := by
    rw [← integral_const_mul, ← integral_const_mul, ← integral_sub (i2.const_mul _) ((ub.int i2).const_mul _)]
    --> ⊢ ∫ (x : X N), (m x)⁻¹ * φ x * φ x ≤ ∫ (a : X N), (1 + (l⁻¹ * B / 2) ^ 2) * φ a ^ 2 - l⁻¹ / 2 * (u a * φ a ^ 2)
    refine integral_mono_of_nonneg (.of_forall fun x => ?_) ((i2.const_mul _).sub ((ub.int i2).const_mul _)) (.of_forall fun x => ?_)
    --> x : X N  ⊢ 0 x ≤ (fun x => (m x)⁻¹ * φ x * φ x) x
    · have := m1 x; simp only [Pi.zero_apply, mul_assoc, ← sq]; /-> this : 1 ≤ m x  ⊢ 0 ≤ (m x)⁻¹ * φ x ^ 2 -/ positivity
    --> x : X N
    --> ⊢ (fun x => (m x)⁻¹ * φ x * φ x) x ≤ (fun a => (1 + (l⁻¹ * B / 2) ^ 2) * φ a ^ 2 - l⁻¹ / 2 * (u a * φ a ^ 2)) x
    have := u0 x
    --> this : 0 ≤ u x
    have y0 : 0 ≤ l⁻¹ * u x / 2 := by positivity
    have : (m x)⁻¹ ≤ 1 - l⁻¹ * u x / 2 + (l⁻¹ * B / 2) ^ 2 := by
      refine (inv_anti₀ (by positivity) (me x).1).trans (le_trans (b := 1 - l⁻¹ * u x / 2 + (l⁻¹ * u x / 2) ^ 2) ?_ (by gcongr; /-> ⊢ u x ≤ B -/ exact uB x))
      --> ⊢ (1 + l⁻¹ * u x / 2)⁻¹ ≤ 1 - l⁻¹ * u x / 2 + (l⁻¹ * u x / 2) ^ 2
      rw [inv_le_iff_one_le_mul₀ (by positivity)]; /-> ⊢ 1 ≤ (1 - l⁻¹ * u x / 2 + (l⁻¹ * u x / 2) ^ 2) * (1 + l⁻¹ * u x / 2) -/ linarith [pow_nonneg y0 3]
    beta_reduce; /-> ⊢ (m x)⁻¹ * φ x * φ x ≤ (1 + (l⁻¹ * B / 2) ^ 2) * φ x ^ 2 - l⁻¹ / 2 * (u x * φ x ^ 2) -/ linarith [mul_le_mul_of_nonneg_right this (sq_nonneg (φ x))]
  have := ((heat_lower hφ hc hl).trans p).trans (mul_le_mul_of_nonneg_left q hΛ.le)
  --> this : (∫ (x : X N), φ x ^ 2) - l⁻¹ * … ≤ Λ * ((1 + (l⁻¹ * B / 2) ^ 2) * n - l⁻¹ / 2 * U)
  refine le_of_mul_le_mul_left ?_ (inv_pos.2 hl)
  --> ⊢ l⁻¹ * … ≤ l⁻¹ * …
  rw [eΛ] at this; simp only [Function.comp]; /-> this : … ≤ (1 - E * l⁻¹ + C * l⁻¹ ^ 2) * …  ⊢ l⁻¹ * ((E - C * l⁻¹) * n + (1 - E * l⁻¹ + C * l⁻¹ ^ 2) * (U / 2 - l⁻¹ * B ^ 2 / 4 * n)) ≤ … -/ linear_combination this

/-- Riemann sums for `1 / r = 2 / √π ∫ exp(-t² r²) dt`. -/
def coul (n : ℕ) (r : ℝ) : ℝ := ∑ i ∈ range (n * n), 2 / √π / n * exp (-((i + 1) / n) ^ 2 * r ^ 2)

lemma coul_spec {r : ℝ} (hr : 0 < r) : (∀ n > 0, coul n r ≤ r⁻¹) ∧ Tendsto (coul · r) atTop (𝓝 r⁻¹) := by
  let f (t : ℝ) := 2 / √π * exp (-r ^ 2 * t ^ 2)
  have f0 (t) : 0 ≤ f t := by positivity
  have i : IntegrableOn f (Set.Ioi 0) := ((integrable_exp_neg_mul_sq (pow_pos hr 2)).const_mul _).integrableOn
  have v : ∫ t in Set.Ioi 0, f t = r⁻¹ := by
    rw [integral_const_mul, integral_gaussian_Ioi, sqrt_div pi_pos.le, sqrt_sq hr.le]; /-> ⊢ 2 / √π * (√π / r / 2) = r⁻¹ -/ field_simp
  have b (n : ℕ) (h : 0 < n) : coul n r ≤ ∫ t in 0..n, f t ∧ (∫ t in 0..n, f t) - f 0 / n ≤ coul n r := by
    have n0 : (0 : ℝ) < n := by positivity
    have a : AntitoneOn (fun t => f (t / n) / n) (Set.Icc 0 (0 + (n * n : ℕ))) := fun s hs t _ e => by
      --> s : ℝ;  hs : s ∈ Set.Icc 0 (0 + ↑(n * n));  t : ℝ;  x✝ : t ∈ Set.Icc 0 (0 + ↑(n * n));  e : s ≤ t
      --> ⊢ (fun t => f (t / ↑n) / ↑n) t ≤ (fun t => f (t / ↑n) / ↑n) s
      have := hs.1; simp only [f, neg_mul]; /-> this : 0 ≤ s  ⊢ 2 / √π * rexp (-(r ^ 2 * (t / ↑n) ^ 2)) / ↑n ≤ 2 / √π * rexp (-(r ^ 2 * (s / ↑n) ^ 2)) / ↑n -/ gcongr
    have e : ∫ t in 0..0 + (n * n : ℕ), f (t / n) / n = ∫ t in 0..n, f t := by
      rw [intervalIntegral.integral_div, intervalIntegral.integral_comp_div _ n0.ne']; /-> ⊢ (↑n • ∫ (x : ℝ) in 0 / ↑n..(0 + ↑(n * n)) / ↑n, f x) / ↑n = ∫ (t : ℝ) in 0..↑n, f t -/ simp [n0.ne']
    have c : coul n r = ∑ i ∈ range (n * n), f ((0 + (i + 1 : ℕ)) / n) / n := sum_congr rfl fun i _ => by
      --> i : ℕ;  x✝ : i ∈ range (n * n)
      --> ⊢ 2 / √π / ↑n * rexp (-((↑i + 1) / ↑n) ^ 2 * r ^ 2) = f ((0 + ↑(i + 1)) / ↑n) / ↑n
      simp only [f]; push_cast; /-> ⊢ 2 / √π / ↑n * rexp (-((↑i + 1) / ↑n) ^ 2 * r ^ 2) = 2 / √π * rexp (-r ^ 2 * ((0 + (↑i + 1)) / ↑n) ^ 2) / ↑n -/ ring_nf
    have t := sum_range_sub (fun i : ℕ => f ((0 + i) / n) / n) (n * n)
    --> t : ∑ i ∈ range (n * n), (f ((0 + ↑(i + 1)) / ↑n) / ↑n - f ((0 + ↑i) / ↑n) / ↑n) = f ((0 + ↑(n * n)) / ↑n) / ↑n - f ((0 + ↑0) / ↑n) / ↑n
    rw [sum_sub_distrib, ← c, Nat.cast_zero, add_zero, zero_div] at t
    --> t : coul n r - ∑ x ∈ range (n * n), f ((0 + ↑x) / ↑n) / ↑n = f ((0 + ↑(n * n)) / ↑n) / ↑n - f 0 / ↑n
    rw [← e]
    --> ⊢ coul n r ≤ ∫ (t : ℝ) in 0..0 + ↑(n * n), f (t / ↑n) / ↑n ∧ (∫ (t : ℝ) in 0..0 + ↑(n * n), f (t / ↑n) / ↑n) - f 0 / ↑n ≤ coul n r
    exact ⟨c ▸ a.sum_le_integral, by linarith [a.integral_le_sum, div_nonneg (f0 ((0 + (n * n : ℕ)) / n)) n0.le]⟩
  have t := intervalIntegral_tendsto_integral_Ioi 0 i (tendsto_natCast_atTop_atTop (R := ℝ))
  --> t : Tendsto (fun i => ∫ (x : ℝ) in 0..↑i, f x) atTop (𝓝 (∫ (x : ℝ) in Set.Ioi 0, f x ∂volume))
  rw [← v]
  --> ⊢ (∀ n > 0, coul n r ≤ ∫ (t : ℝ) in Set.Ioi 0, f t) ∧ Tendsto (fun x => coul x r) atTop (𝓝 (∫ (t : ℝ) in Set.Ioi 0, f t))
  refine ⟨fun n h => (b n h).1.trans ?_, tendsto_of_tendsto_of_tendsto_of_le_of_le'
    (by simpa using t.sub (tendsto_const_div_atTop_nhds_zero_nat (f 0))) t
    ((eventually_gt_atTop 0).mono fun n h => (b n h).2) ((eventually_gt_atTop 0).mono fun n h => (b n h).1)⟩
  --> n : ℕ;  h : n > 0  ⊢ ∫ (t : ℝ) in 0..↑n, f t ≤ ∫ (t : ℝ) in Set.Ioi 0, f t
  rw [intervalIntegral.integral_of_le n.cast_nonneg]
  --> ⊢ ∫ (x : ℝ) in Set.Ioc 0 ↑n, f x ∂volume ≤ ∫ (t : ℝ) in Set.Ioi 0, f t
  exact setIntegral_mono_set i (.of_forall f0) (.of_forall fun _ h => h.1)

theorem reduce {E : ℝ} (H : ConeBound N β E) (hβ : 0 < β) (hE : E ≤ 0) :
    EnergyAtLeast N (fun _ => 1) (pairSum fun r => -1 / r) E := by
  intro φ hφ hc
  --> φ : (Fin N → Space) → ℝ;  hφ : ContDiff ℝ (↑⊤) φ;  hc : HasCompactSupport φ
  --> ⊢ E * ∫ (x : Fin N → Space), φ x ^ 2 ≤ ∫ (x : Fin N → Space), kinetic (fun x => 1) φ x + pairSum (fun r => -1 / r) x * φ x ^ 2
  replace hφ : ContDiff ℝ 1 φ := hφ.of_le (by simp)
  have c := hφ.continuous
  --> c : Continuous φ
  have ip : Integrable fun x => pot x * φ x ^ 2 :=
    Integrable.congr ((dominated (c.mul c) hc.mul_right 1).tm.in_pot one_pos) (.of_forall fun x => by
      --> x : X N
      --> ⊢ (fun x => (fun x => (φ * φ) x * (wt 1 x)⁻¹ * pot x) x * wt 1 x) x = (fun x => pot x * φ x ^ 2) x
      have := wt_pos 1 x; simp only [Pi.mul_apply]; /-> this : 0 < wt 1 x  ⊢ φ x * φ x * (wt 1 x)⁻¹ * pot x * wt 1 x = pot x * φ x ^ 2 -/ field_simp)
  have e (x : X N) : pairSum (fun r => -1 / r) x = -(1 / 2) * pot x := by
    have a : pairSum (fun r => -1 / r) x = ∑ i, ∑ j, if j < i then -‖x i - x j‖⁻¹ else 0 := by
      simp only [pairSum, ← sum_filter, filter_gt_eq_Iio, neg_div, one_div]
    have b := congrArg₂ (· + ·) a (a.trans sum_comm)
    --> b : pairSum (fun r => -1 / r) x + pairSum (fun r => -1 / r) x = (∑ i, ∑ j, if j < i then -‖x i - x j‖⁻¹ else 0) + ∑ y, ∑ x_1, if y < x_1 then -‖x x_1 - x y‖⁻¹ else 0
    simp only [← sum_add_distrib] at b
    --> b : … = ∑ x_1, ∑ x_2, ((if x_2 < x_1 then -‖x x_1 - x x_2‖⁻¹ else 0) + if x_1 < x_2 then -‖x x_2 - x x_1‖⁻¹ else 0)
    replace b : _ = -pot x := b.trans (by
      --> ⊢ ∑ x_1, ∑ x_2, ((if x_2 < x_1 then -‖x x_1 - x x_2‖⁻¹ else 0) + if x_1 < x_2 then -‖x x_2 - x x_1‖⁻¹ else 0) = -pot x
      simp only [pot, ← sum_neg_distrib]
      --> ⊢ … = ∑ x_1, ∑ x_2, -‖x x_1 - x x_2‖⁻¹
      refine sum_congr rfl fun i _ => sum_congr rfl fun j _ => ?_
      --> i : Fin N;  x✝¹ : i ∈ univ;  j : Fin N;  x✝ : j ∈ univ
      --> ⊢ ((if j < i then -‖x i - x j‖⁻¹ else 0) + if i < j then -‖x j - x i‖⁻¹ else 0) = -‖x i - x j‖⁻¹
      rcases lt_trichotomy i j with h | h | h
      --> h : i < j
      · simp [h, h.not_gt, norm_sub_rev]
      --> h : i = j
      · simp [h]
      --> h : j < i
      · simp [h, h.not_gt])
    --> b : pairSum (fun r => -1 / r) x + pairSum (fun r => -1 / r) x = -pot x
    linarith
  let k (n) (x : X N) (i j) := if i = j then 0 else coul n ‖x i - x j‖
  have k0 (n x i j) : 0 ≤ k n x i j := by simp only [k, coul]; /-> ⊢ 0 ≤ if i = j then 0 else ∑ i_1 ∈ range (n * n), 2 / √π / ↑n * rexp (-((↑i_1 + 1) / ↑n) ^ 2 * ‖x i - x j‖ ^ 2) -/ positivity
  let u (n x) := ∑ i, ∑ j, k n x i j
  have u0 (n x) : 0 ≤ u n x := sum_nonneg fun _ _ => sum_nonneg fun _ _ => k0 _ _ _ _
  have uU (n) (h : 0 < n) (x) (g : Good x) : u n x ≤ pot x := sum_le_sum fun i _ => sum_le_sum fun j _ => by
    --> n : ℕ;  h : 0 < n;  x : X N;  g : Good x;  i : Fin N;  x✝¹ : i ∈ univ;  j : Fin N;  x✝ : j ∈ univ
    --> ⊢ k n x i j ≤ ‖x i - x j‖⁻¹
    simp only [k]; split_ifs with e
    --> e : i = j  ⊢ 0 ≤ ‖x i - x j‖⁻¹
    exacts [by positivity, (coul_spec (norm_pos_iff.2 (g i j e))).1 n h]
  have um (n) (h : 0 < n) (δ) (hδ : 0 < δ) : ∃ m, Cone m ∧ ∀ x, 1 + δ * u n x / 2 ≤ m x ∧ m x ≤ exp (δ * u n x / 2) := by
    have F : Factor fun r => 1 + δ * coul n r / 2 := by
      unfold coul
      --> ⊢ Factor fun r => 1 + (δ * ∑ i ∈ range (n * n), 2 / √π / ↑n * rexp (-((↑i + 1) / ↑n) ^ 2 * r ^ 2)) / 2
      induction n * n with
      --> ⊢ Factor fun r => 1 + (δ * ∑ i ∈ range 0, 2 / √π / ↑n * rexp (-((↑i + 1) / ↑n) ^ 2 * r ^ 2)) / 2
      | zero => simpa using Factor.one
      | succ M F =>
        --> M : ℕ
        --> F : Factor fun r => 1 + (δ * ∑ i ∈ range M, 2 / √π / ↑n * rexp (-((↑i + 1) / ↑n) ^ 2 * r ^ 2)) / 2
        --> ⊢ Factor fun r => 1 + (δ * ∑ i ∈ range (M + 1), 2 / √π / ↑n * rexp (-((↑i + 1) / ↑n) ^ 2 * r ^ 2)) / 2
        convert F.add (c := δ * (2 / √π / n) / 2) (τ := ((M + 1) / n) ^ 2) (by positivity) (by positivity) using 2
        --> ⊢ 1 + (δ * ∑ i ∈ range (M + 1), 2 / √π / ↑n * rexp (-((↑i + 1) / ↑n) ^ 2 * x✝ ^ 2)) / 2 = 1 + (δ * ∑ i ∈ range M, 2 / √π / ↑n * rexp (-((↑i + 1) / ↑n) ^ 2 * x✝ ^ 2)) / 2 + δ * (2 / √π / ↑n) / 2 * rexp (-((↑M + 1) / ↑n) ^ 2 * x✝ ^ 2)
        rw [sum_range_succ]; /-> ⊢ 1 + δ * (∑ x ∈ range M, 2 / √π / ↑n * rexp (-((↑x + 1) / ↑n) ^ 2 * x✝ ^ 2) + 2 / √π / ↑n * …) / 2 = 1 + (δ * ∑ i ∈ range M, 2 / √π / ↑n * rexp (-((↑i + 1) / ↑n) ^ 2 * x✝ ^ 2)) / 2 + δ * (2 / √π / ↑n) / 2 * rexp (-((↑M + 1) / ↑n) ^ 2 * x✝ ^ 2) -/ ring
    refine ⟨_, F.cone, fun x => ?_⟩
    --> x : X N
    --> ⊢ 1 + δ * u n x / 2 ≤ jas (fun r => 1 + δ * coul n r / 2) x ∧ jas (fun r => 1 + δ * coul n r / 2) x ≤ rexp (δ * u n x / 2)
    let a (p : Fin N × Fin N) := δ * k n x p.1 p.2 / 2
    have a0 (p) : 0 ≤ a p := by have := k0 n x p.1 p.2; /-> this : 0 ≤ k n x p.1 p.2 -/ positivity
    have e1 : δ * u n x / 2 = ∑ p, a p := by simp only [u, a, Fintype.sum_prod_type, mul_sum, sum_div]
    have e2 : jas (fun r => 1 + δ * coul n r / 2) x = ∏ p, (1 + a p) := by
      rw [Fintype.prod_prod_type]
      --> ⊢ jas (fun r => 1 + δ * coul n r / 2) x = ∏ x, ∏ y, (1 + a (x, y))
      exact prod_congr rfl fun i _ => prod_congr rfl fun j _ => by simp only [a, k]; /-> i : Fin N;  x✝¹ : i ∈ univ;  j : Fin N;  x✝ : j ∈ univ  ⊢ (if i = j then 1 else 1 + δ * coul n ‖x i - x j‖ / 2) = 1 + (δ * if i = j then 0 else coul n ‖x i - x j‖) / 2 -/ split_ifs <;> simp
    rw [e1, e2]
    --> ⊢ 1 + ∑ p, a p ≤ ∏ p, (1 + a p) ∧ ∏ p, (1 + a p) ≤ rexp (∑ p, a p)
    refine ⟨?_, prod_one_add_le_exp_sum _ a0⟩
    --> ⊢ 1 + ∑ p, a p ≤ ∏ p, (1 + a p)
    induction (univ : Finset (Fin N × Fin N)) using Finset.cons_induction with
    --> ⊢ 1 + ∑ p ∈ ∅, a p ≤ ∏ p ∈ ∅, (1 + a p)
    | empty => simp
    --> p : Fin N × Fin N;  s : Finset (Fin N × Fin N);  h✝ : p ∉ s
    --> h : 1 + ∑ p ∈ s, a p ≤ ∏ p ∈ s, (1 + a p)
    --> ⊢ 1 + ∑ p ∈ cons p s h✝, a p ≤ ∏ p ∈ cons p s h✝, (1 + a p)
    | cons p s _ h => rw [sum_cons, prod_cons]; /-> ⊢ 1 + (a p + ∑ x ∈ s, a x) ≤ (1 + a p) * ∏ x ∈ s, (1 + a x) -/ nlinarith [a0 p, sum_nonneg fun p (_ : p ∈ s) => a0 p]
  have ub (n) (h : 0 < n) : Bd (u n) := by
    obtain ⟨m, a, b⟩ := um n h 2 two_pos
    --> m : X N → ℝ;  a : Cone m;  b : ∀ (x : X N), 1 + 2 * u n x / 2 ≤ m x ∧ m x ≤ rexp (2 * u n x / 2)
    refine ⟨Finset.measurable_sum _ fun i _ => Finset.measurable_sum _ fun j _ => ?_, a.1.bd.2.imp fun C h x => ?_⟩
    --> i : Fin N;  x✝¹ : i ∈ univ;  j : Fin N;  x✝ : j ∈ univ  ⊢ Measurable fun x => k n x i j
    · simp only [k, coul]; /-> ⊢ Measurable fun x => if i = j then 0 else ∑ i_1 ∈ range (n * n), 2 / √π / ↑n * rexp (-((↑i_1 + 1) / ↑n) ^ 2 * ‖x i - x j‖ ^ 2) -/ split_ifs <;> fun_prop
    --> C : ℝ;  h : ∀ (x : X N), ‖m x‖ ≤ C;  x : X N  ⊢ ‖u n x‖ ≤ C
    · rw [norm_of_nonneg (u0 n x)]; /-> ⊢ u n x ≤ C -/ linarith [(b x).1, h x, le_norm_self (m x)]
  have t := tendsto_integral_filter_of_dominated_convergence (μ := volume) (F := fun n x => u n x * φ x ^ 2)
    (f := fun x => pot x * φ x ^ 2) _
    ((eventually_gt_atTop 0).mono fun n h => ((ub n h).1.fun_mul (by fun_prop)).aestronglyMeasurable)
    ((eventually_gt_atTop 0).mono fun n h => ae_good.mono fun x g => by
      --> n : ℕ;  h : 0 < n;  x : X N;  g : Good x  ⊢ ‖u n x * φ x ^ 2‖ ≤ pot x * φ x ^ 2
      rw [norm_of_nonneg (mul_nonneg (u0 n x) (sq_nonneg _))]; exact mul_le_mul_of_nonneg_right (uU n h x g) (sq_nonneg _)) ip
    (ae_good.mono fun x g => .mul_const _ (tendsto_finsetSum _ fun i _ => tendsto_finsetSum _ fun j _ => by
      --> x : X N;  g : Good x;  i : Fin N;  x✝¹ : i ∈ univ;  j : Fin N;  x✝ : j ∈ univ
      --> ⊢ Tendsto (fun n => k n x i j) atTop (𝓝 ‖x i - x j‖⁻¹)
      simp only [k]; split_ifs with e
      --> e : i = j  ⊢ Tendsto (fun n => 0) atTop (𝓝 ‖x i - x j‖⁻¹)
      exacts [by simp [e], (coul_spec (norm_pos_iff.2 (g i j e))).2]))
  --> t : Tendsto (fun n => ∫ (a : X N), u n a * φ a ^ 2) atTop (𝓝 (∫ (a : X N), pot a * φ a ^ 2))
  have := le_of_tendsto ((t.div_const 2).const_add _) ((eventually_gt_atTop 0).mono fun n h =>
    bounded_potential H hβ hE (ub n h) (u0 n) (uU n h) (um n h) hφ hc)
  --> this : (E * ∫ (x : X N), φ x ^ 2) + (∫ (a : X N), pot a * φ a ^ 2) / 2 ≤ ∫ (x : Fin N → Space), kinetic (fun x => 1) φ x
  simp only [e, mul_assoc]
  --> ⊢ E * ∫ (x : Fin N → Space), φ x ^ 2 ≤ ∫ (x : Fin N → Space), kinetic (fun x => 1) φ x + -(1 / 2) * (pot x * φ x ^ 2)
  rw [integral_add (kinetic_int hφ hc) (ip.const_mul _), integral_const_mul]; /-> ⊢ E * ∫ (x : Fin N → Space), φ x ^ 2 ≤ (∫ (a : Fin N → Space), kinetic (fun x => 1) φ a) + -(1 / 2) * ∫ (a : Fin N → Space), pot a * φ a ^ 2 -/ linarith
end

/-! ## 4. Triangles, and the function of one side and one angle that bounds the energy -/

def un (v : Space) : Space := ‖v‖⁻¹ • v

lemma un_norm (v) : ‖un v‖ ≤ 1 := by simpa [un, norm_smul] using inv_mul_le_one
lemma un_self {v} (h : v ≠ 0) : ⟪un v, un v⟫ = 1 := by
  rw [real_inner_self_eq_norm_sq]; /-> ⊢ ‖un v‖ ^ 2 = 1 -/ simp [un, norm_smul, h]
lemma un_rev (a b : Space) : un (a - b) = -un (b - a) := by rw [un, un, norm_sub_rev, ← smul_neg, neg_sub]
@[fun_prop] lemma un_meas : Measurable un := by unfold un; fun_prop
@[fun_prop] lemma Tm.un {f : X N → Space} (h : Tm f) : Tm fun x => un (f x) :=
  .of_bound (un_meas.comp_aemeasurable h.1.aemeasurable).aestronglyMeasurable 1 fun _ => un_norm _
lemma un_inner (u v) : |⟪un u, un v⟫| ≤ 1 :=
  (abs_real_inner_le_norm _ _).trans (mul_le_one₀ (un_norm _) (norm_nonneg _) (un_norm _))

/-- `|u|^(n-2) sin^(2i) cos^j` of the angle between `u` and `v`. -/
def mon (n i j : ℕ) (u v : Space) : ℝ := ‖u‖ ^ n / ‖u‖ ^ 2 * ((1 - ⟪un u, un v⟫ ^ 2) ^ i * ⟪un u, un v⟫ ^ j)

def mo (β : ℝ) (ρ : X N → ℝ) (a b c : Fin N) (n i j : ℕ) : ℝ :=
  Ex β fun x => mon n i j (x a - x b) (x a - x c) * ρ x

lemma Tm.mo {β : ℝ} {ρ : X N → ℝ} (h : Tm ρ) (hβ : 0 < β) (a b c n i j) :
    HasE β (fun x => mon n i j (x a - x b) (x a - x c) * ρ x) (mo β ρ a b c n i j) :=
  In.hasE <| (Tm.in2 (f := fun x => ‖x a - x b‖ ^ n * ((1 - ⟪Boson.un (x a - x b), Boson.un (x a - x c)⟫ ^ 2) ^ i *
    ⟪Boson.un (x a - x b), Boson.un (x a - x c)⟫ ^ j) * ρ x) (by fun_prop) hβ a b).congr fun x _ => by unfold mon; /-> ⊢ ‖x a - x b‖ ^ n * ((1 - ⟪Boson.un (x a - x b), Boson.un (x a - x c)⟫ ^ 2) ^ i * ⟪Boson.un (x a - x b), Boson.un (x a - x c)⟫ ^ j) * ρ x / ‖x a - x b‖ ^ 2 = ‖x a - x b‖ ^ n / ‖x a - x b‖ ^ 2 * ((1 - ⟪Boson.un (x a - x b), Boson.un (x a - x c)⟫ ^ 2) ^ i * ⟪Boson.un (x a - x b), Boson.un (x a - x c)⟫ ^ j) * ρ x -/ ring

/-- The cosines of a triangle, with `x = r / R`: Euler's and Gerretsen's inequalities. -/
def Tri (A B C : ℝ) : Prop := ∃ x y, x = A + B + C - 1 ∧ y = A ^ 2 + B ^ 2 + C ^ 2 ∧ y + 2 * A * B * C = 1 ∧
  0 ≤ x ∧ x ≤ 1 / 2 ∧ 1 - x ^ 2 ≤ y ∧ y ≤ 3 * (1 - x) ^ 2

lemma schur {x y z : ℝ} (hx : 0 ≤ x) (hy : 0 ≤ y) (hz : 0 ≤ z) :
    0 ≤ x * (x - y) * (x - z) + y * (y - x) * (y - z) + z * (z - x) * (z - y) := by
  have k {x y z : ℝ} (h : 0 ≤ x) (a : x ≤ y) (b : x ≤ z) : 0 ≤ x * (y - x) * (z - x) + (y - z) ^ 2 * (y + z - x) :=
    add_nonneg (mul_nonneg (mul_nonneg h (by linarith)) (by linarith)) (mul_nonneg (sq_nonneg _) (by linarith))
  obtain h | h | h : x ≤ y ∧ x ≤ z ∨ y ≤ x ∧ y ≤ z ∨ z ≤ x ∧ z ≤ y := by grind
  exacts [by linarith [k hx h.1 h.2], by linarith [k hy h.1 h.2], by linarith [k hz h.1 h.2]]

lemma tri {p q r : Space} (hc : p - q ≠ 0) (ha : q - r ≠ 0) (hb : r - p ≠ 0) :
    Tri ⟪un (p - q), un (p - r)⟫ ⟪un (q - r), un (q - p)⟫ ⟪un (r - p), un (r - q)⟫ := by
  have law (p q r : Space) : ⟪un (p - q), un (p - r)⟫ =
      (‖p - q‖ ^ 2 + ‖r - p‖ ^ 2 - ‖q - r‖ ^ 2) / (2 * ‖p - q‖ * ‖r - p‖) := by
    rw [← sub_sub_sub_cancel_left r q p, norm_sub_sq_real (p - r), norm_sub_rev r p, real_inner_comm, un, un,
      real_inner_smul_left, inner_smul_right]; /-> ⊢ ‖p - r‖⁻¹ * (‖p - q‖⁻¹ * ⟪p - r, p - q⟫) = (‖p - q‖ ^ 2 + ‖p - r‖ ^ 2 - (‖p - r‖ ^ 2 - 2 * ⟪p - r, p - q⟫ + ‖p - q‖ ^ 2)) / (2 * ‖p - q‖ * ‖p - r‖) -/ ring
  have eu : ⟪un (p - q), un (p - r)⟫ + ⟪un (q - r), un (q - p)⟫ + ⟪un (r - p), un (r - q)⟫ - 1 ≤ 1 / 2 := by
    have := real_inner_self_nonneg (x := un (p - q) + un (q - r) + un (r - p))
    --> this : 0 ≤ ⟪un (p - q) + un (q - r) + un (r - p), un (p - q) + un (q - r) + un (r - p)⟫
    simp only [inner_add_left, inner_add_right, un_self ha, un_self hb, un_self hc] at this
    --> this : 0 ≤ 1 + ⟪un (q - r), un (p - q)⟫ + ⟪un (r - p), un (p - q)⟫ + (⟪un (p - q), un (q - r)⟫ + 1 + ⟪un (r - p), un (q - r)⟫) + (⟪un (p - q), un (r - p)⟫ + ⟪un (q - r), un (r - p)⟫ + 1)
    simp only [un_rev p r, un_rev q p, un_rev r q, inner_neg_right]
    --> ⊢ -⟪un (p - q), un (r - p)⟫ + -⟪un (q - r), un (p - q)⟫ + -⟪un (r - p), un (q - r)⟫ - 1 ≤ 1 / 2
    simp only [real_inner_comm] at this ⊢; /-> this : 0 ≤ 1 + ⟪un (p - q), un (q - r)⟫ + ⟪un (p - q), un (r - p)⟫ + (⟪un (p - q), un (q - r)⟫ + 1 + ⟪un (q - r), un (r - p)⟫) + …  ⊢ -⟪un (p - q), un (r - p)⟫ + -⟪un (p - q), un (q - r)⟫ + -⟪un (q - r), un (r - p)⟫ - 1 ≤ 1 / 2 -/ linarith
  have s := sub_nonneg.2 ((sq_le_one_iff_abs_le_one _).2 (un_inner (p - q) (p - r)))
  --> s : 0 ≤ 1 - ⟪un (p - q), un (p - r)⟫ ^ 2
  have t (p q r : Space) : 0 ≤ ‖p - q‖ + ‖q - r‖ - ‖r - p‖ := by
    linarith [norm_sub_le_norm_sub_add_norm_sub p q r, norm_sub_rev p r]
  have t1 := t p q r; have t2 := t q r p; have t3 := t r p q
  --> t1 : 0 ≤ ‖p - q‖ + ‖q - r‖ - ‖r - p‖;  t2 : 0 ≤ ‖q - r‖ + ‖r - p‖ - ‖p - q‖
  --> t3 : 0 ≤ ‖r - p‖ + ‖p - q‖ - ‖q - r‖
  simp only [law] at eu s ⊢
  --> eu : (‖p - q‖ ^ 2 + ‖r - p‖ ^ 2 - ‖q - r‖ ^ 2) / (2 * ‖p - q‖ * ‖r - p‖) + (‖q - r‖ ^ 2 + ‖p - q‖ ^ 2 - ‖r - p‖ ^ 2) / (2 * ‖q - r‖ * ‖p - q‖) + (‖r - p‖ ^ 2 + ‖q - r‖ ^ 2 - ‖p - q‖ ^ 2) / (2 * ‖r - p‖ * ‖q - r‖) - 1 ≤ 1 / 2
  --> s : 0 ≤ 1 - ((‖p - q‖ ^ 2 + ‖r - p‖ ^ 2 - ‖q - r‖ ^ 2) / (2 * ‖p - q‖ * ‖r - p‖)) ^ 2
  --> ⊢ Tri ((‖p - q‖ ^ 2 + ‖r - p‖ ^ 2 - ‖q - r‖ ^ 2) / (2 * ‖p - q‖ * ‖r - p‖)) ((‖q - r‖ ^ 2 + ‖p - q‖ ^ 2 - ‖r - p‖ ^ 2) / (2 * ‖q - r‖ * ‖p - q‖)) ((‖r - p‖ ^ 2 + ‖q - r‖ ^ 2 - ‖p - q‖ ^ 2) / (2 * ‖r - p‖ * ‖q - r‖))
  rw [← norm_pos_iff] at ha hb hc
  --> hc : 0 < ‖p - q‖;  ha : 0 < ‖q - r‖;  hb : 0 < ‖r - p‖
  generalize ‖p - q‖ = c at *; generalize ‖q - r‖ = a at *; generalize ‖r - p‖ = b at *
  --> c : ℝ;  hc : 0 < c;  a : ℝ;  ha : 0 < a;  b : ℝ;  hb : 0 < b;  t1 : 0 ≤ c + a - b;  t2 : 0 ≤ a + b - c
  --> t3 : 0 ≤ b + c - a
  --> eu : (c ^ 2 + b ^ 2 - a ^ 2) / (2 * c * b) + (a ^ 2 + c ^ 2 - b ^ 2) / (2 * a * c) + (b ^ 2 + a ^ 2 - c ^ 2) / (2 * b * a) - 1 ≤ 1 / 2
  --> s : 0 ≤ 1 - ((c ^ 2 + b ^ 2 - a ^ 2) / (2 * c * b)) ^ 2
  --> ⊢ Tri ((c ^ 2 + b ^ 2 - a ^ 2) / (2 * c * b)) ((a ^ 2 + c ^ 2 - b ^ 2) / (2 * a * c)) ((b ^ 2 + a ^ 2 - c ^ 2) / (2 * b * a))
  have x := div_nonneg (mul_nonneg (mul_nonneg t1 t2) t3) (show 0 ≤ 2 * a * b * c by positivity)
  --> x : 0 ≤ (c + a - b) * (a + b - c) * (b + c - a) / (2 * a * b * c)
  refine ⟨_, _, rfl, rfl, by field_simp; ring, x.trans_eq (by field_simp; ring), eu, sub_nonneg.1 ?_, sub_nonneg.1 ?_⟩
  --> ⊢ 0 ≤ … ^ 2 + … ^ 2 + … ^ 2 - (1 - ((c ^ 2 + b ^ 2 - a ^ 2) / (2 * c * b) + (a ^ 2 + c ^ 2 - b ^ 2) / (2 * a * c) + (b ^ 2 + a ^ 2 - c ^ 2) / (2 * b * a) - 1) ^ 2)
  · refine (div_nonneg (add_nonneg (mul_nonneg s (sq_nonneg ((c - b) * (b + c - a) / a ^ 2)))
      (sq_nonneg (((c + a - b) * (a + b - c) * (b + c - a) * a - a ^ 4 + (b ^ 2 - c ^ 2) ^ 2) / (2 * a ^ 2 * b * c))))
      zero_le_two).trans_eq (by field_simp; ring)
  --> ⊢ 0 ≤ 3 * (1 - ((c ^ 2 + b ^ 2 - a ^ 2) / (2 * c * b) + (a ^ 2 + c ^ 2 - b ^ 2) / (2 * a * c) + (b ^ 2 + a ^ 2 - c ^ 2) / (2 * b * a) - 1)) ^ 2 - (… ^ 2 + … ^ 2 + … ^ 2)
  · exact (div_nonneg (mul_nonneg x (schur t1 t2 t3)) (show 0 ≤ 4 * a * b * c by positivity)).trans_eq (by field_simp; ring)

/-- The constants of the proof. -/
structure Par where
  /-- The bound, the confining weight, and the strength of the torque field. -/
  (E β ν : ℚ)
  /-- The pair field is `g0 / r + g1 + g2 r + g3 r²`. -/
  (g0 g1 g2 g3 : ℚ)
  /-- Two straight lines, and the Lagrange multiplier of the sum of the angles. -/
  (a0 a1 b0 b1 μ0 μ1 μ2 μ3 μ4 : ℚ)

/-- A fixed polynomial in `sin² θ` and `cos θ`, whose sum over a triangle is at most the squared torque. -/
def pol {α : Type} [Add α] [Mul α] (c : ℚ → α) (m : ℕ → ℕ → α) : α :=
  c 1.3049 * m 0 0 + c (-3.9178) * m 0 1 + c 0.9129 * m 1 0 + c (-0.2535) * m 1 1 + c 0.0886 * m 2 0 + c 0.0497 * m 2 1

def PolBound : Prop := ∀ A B C, Tri A B C → pol Rat.cast (fun i j => (1 - A ^ 2) ^ i * A ^ j +
  (1 - B ^ 2) ^ i * B ^ j + (1 - C ^ 2) ^ i * C ^ j) ≤ 6 - 2 * (A + B + C) - (A ^ 2 + B ^ 2 + C ^ 2) - (A + B + C) ^ 2

/-- `4 (⟨H⟩ - E) / (N - 1)` is at least this combination of the moments `m`. -/
def Tv (N : ℕ) (P : Par) (m : ℕ → ℕ → ℕ → ℝ) : ℝ :=
  (2 * P.g0 - P.g0 ^ 2) * m 0 0 0 + (4 * P.g1 - 4 - 2 * P.g0 * P.g1) * m 1 0 0 +
  (6 * P.g2 - P.g1 ^ 2 - 2 * P.g0 * P.g2 - 4 * P.E / (N - 1)) * m 2 0 0 +
  (8 * P.g3 - 2 * P.g0 * P.g3 - 2 * P.g1 * P.g2) * m 3 0 0 - (P.g2 ^ 2 + 2 * P.g1 * P.g3 + P.β ^ 2 / 4) * m 4 0 0 -
  2 * P.g2 * P.g3 * m 5 0 0 - P.g3 ^ 2 * m 6 0 0 +
  (N - 2) * (2 * P.ν * (m 1 1 0 + 4 * m 1 0 1 - 2 * m 1 0 0) + P.ν * (1 - P.ν) * pol Rat.cast (m 2) -
    2 * (P.g0 * m 1 0 1 + P.g1 * m 2 0 1 + P.g2 * m 3 0 1 + P.g3 * m 4 0 1) - (m 2 0 0 + (N - 4) * m 2 0 1) / 2)

/-! ## 5. Completing the square for one pair of particles -/

lemma norm_deriv {e : Space} (h : e ≠ 0) (w : Space) : HasDerivAt (fun t : ℝ => ‖e + t • w‖) ⟪w, un e⟫ 0 := by
  have := (((hasDerivAt_id' (0 : ℝ)).smul_const w).const_add e).norm_sq.sqrt (by simpa)
  --> this : HasDerivAt (fun y => √(‖e + y • w‖ ^ 2)) (2 * ⟪e + 0 • w, 1 • w⟫ / (2 * √(‖e + 0 • w‖ ^ 2))) 0
  simp only [sqrt_sq (norm_nonneg _)] at this
  --> this : HasDerivAt (fun y => ‖e + y • w‖) (2 * ⟪e + 0 • w, 1 • w⟫ / (2 * ‖e + 0 • w‖)) 0
  exact this.congr_deriv (by simp [un, inner_smul_right, real_inner_comm]; /-> ⊢ 2 * ⟪e, w⟫ / (2 * ‖e‖) = ‖e‖⁻¹ * ⟪e, w⟫ -/ ring)

lemma un_deriv {e : Space} (h : e ≠ 0) (w : Space) :
    HasDerivAt (fun t : ℝ => un (e + t • w)) (‖e‖⁻¹ • (w - ⟪w, un e⟫ • un e)) 0 := by
  refine (((norm_deriv h w).fun_inv (by simpa)).fun_smul (((hasDerivAt_id' (0 : ℝ)).smul_const w).const_add e)).congr_deriv ?_
  --> ⊢ ‖e + 0 • w‖⁻¹ • 1 • w + (-⟪w, un e⟫ / ‖e + 0 • w‖ ^ 2) • (e + 0 • w) = ‖e‖⁻¹ • (w - ⟪w, un e⟫ • un e)
  simp only [zero_smul, add_zero, un]; /-> ⊢ ‖e‖⁻¹ • 1 • w + (-⟪w, ‖e‖⁻¹ • e⟫ / ‖e‖ ^ 2) • e = ‖e‖⁻¹ • (w - ⟪w, ‖e‖⁻¹ • e⟫ • ‖e‖⁻¹ • e) -/ module

lemma shift_sub (x : X N) (t : ℝ) (d : Fin N → ℝ) (z : Space) (p q) :
    (x + t • fun k => d k • z) p - (x + t • fun k => d k • z) q = x p - x q + t • (d p - d q) • z := by
  simp only [Pi.add_apply, Pi.smul_apply]; /-> ⊢ x p + t • d p • z - (x q + t • d q • z) = x p - x q + t • (d p - d q) • z -/ module

lemma inner3 (u v : Space) : ⟪u, v⟫ = u 0 * v 0 + u 1 * v 1 + u 2 * v 2 := by
  simp [PiLp.inner_apply, Fin.sum_univ_three, mul_comm]
lemma inner_e (k) (v : Space) : ⟪EuclideanSpace.single k 1, v⟫ = v k := by simp [EuclideanSpace.inner_single_left]
lemma e_self (k) : (EuclideanSpace.single k 1 : Space) k = 1 := by simp

/-- The weighted integral of `f` is at most `r`. -/
def Up (β : ℝ) (f : X N → ℝ) (r : ℝ) : Prop := ∃ g s, HasE β g s ∧ (∀ x, Good x → f x ≤ g x) ∧ s ≤ r

section
variable {β r s : ℝ} {f g : X N → ℝ}
lemma HasE.up (h : HasE β f r) : Up β f r := ⟨_, _, h, fun _ _ => le_rfl, le_rfl⟩
lemma Up.mono (h : Up β f r) (a : ∀ x, Good x → g x ≤ f x) (b : r ≤ s) : Up β g s :=
  let ⟨_, _, h, c, d⟩ := h; ⟨_, _, h, fun x k => (a x k).trans (c x k), d.trans b⟩
lemma Up.add (h : Up β f r) (k : Up β g s) : Up β (fun x => f x + g x) (r + s) :=
  let ⟨_, _, h, a, b⟩ := h; let ⟨_, _, k, c, d⟩ := k
  ⟨_, _, h.add k, fun x k => add_le_add (a x k) (c x k), add_le_add b d⟩
lemma Up.sum (t : Finset (Fin N)) {f : Fin N → X N → ℝ} (h : ∀ i ∈ t, Up β (f i) r) :
    Up β (fun x => ∑ i ∈ t, f i x) (#t * r) := by
  induction t using Finset.cons_induction with
  --> h : ∀ i ∈ ∅, Up β (f i) r  ⊢ Up β (fun x => ∑ i ∈ ∅, f i x) (↑(#∅) * r)
  | empty => simpa using HasE.zero.up
  | cons a s _ k =>
    --> a : Fin N;  s : Finset (Fin N);  h✝ : a ∉ s
    --> k : (∀ i ∈ s, Up β (f i) r) → Up β (fun x => ∑ i ∈ s, f i x) (↑(#s) * r)
    --> h : ∀ i ∈ cons a s h✝, Up β (f i) r
    --> ⊢ Up β (fun x => ∑ i ∈ cons a s h✝, f i x) (↑(#(cons a s h✝)) * r)
    exact ((h a (by simp)).add (k fun i hi => h i (by simp [hi]))).mono (fun _ _ => (sum_cons _).le)
      (by rw [card_cons]; push_cast; /-> ⊢ r + ↑(#s) * r ≤ (↑(#s) + 1) * r -/ linarith)
end

/-- The torque on the pair `p, q` from a third particle `r`. -/
def torque (p q r : Space) : Space := un (p - r) - un (q - r) - ⟪un (p - q), un (p - r) - un (q - r)⟫ • un (p - q)

def rel (β : ℝ) (ψ : X N → ℝ) (G : X N → X N) (i j : Fin N) (x : X N) : Space :=
  G x i - G x j - (β / 2 * ψ x) • (x i - x j)

section
variable {β : ℝ} {ψ : X N → ℝ} {G : X N → X N} (hβ : 0 < β) (hψ : Cone ψ) (hG : IsGrad ψ G)
include hβ hψ hG

lemma stein (i j : Fin N) {Y : X N → Space} {Y' : Space → X N → ℝ} {dv : X N → ℝ}
    (h0 : ∀ F : X N → Space, Tm F → In β fun x => ⟪F x, Y x⟫)
    (h1 : ∀ z, In β fun x => Y' z x * (ψ x * ψ x))
    (hd : ∀ z x, Good x → HasDerivAt (fun t : ℝ => ⟪z, Y (x + t • fun k => dip i j k • z)⟫) (Y' z x) 0)
    (e : ∀ x, Good x → ∑ k, Y' (EuclideanSpace.single k 1) x = dv x) :
    HasE β (fun x => 2 * ψ x * ⟪rel β ψ G i j x, Y x⟫ + dv x * (ψ x * ψ x)) 0 := by
  have t := hψ.1.bd.tm
  --> t : Tm ψ
  have k (z : Space) (κ) (hz : z κ = 0) := ibp_on (β := β) (f := fun x => ⟪z, Y x⟫ * (ψ x * ψ x))
    (f' := fun x => Y' z x * (ψ x * ψ x) + ⟪(2 * ψ x * ⟪z, G x i - G x j⟫) • z, Y x⟫) (v := fun k => dip i j k • z)
    {x | ∀ i j, i ≠ j → x i κ ≠ x j κ} (ae_coord κ) (by simp [hz])
    ((h0 (fun x => (ψ x * ψ x) • z) (by fun_prop)).congr fun x _ => by rw [real_inner_smul_left]; /-> z : Space;  κ : Fin 3;  hz : z.ofLp κ = 0;  x : X N;  x✝ : Good x  ⊢ ψ x * ψ x * ⟪z, Y x⟫ = ⟪z, Y x⟫ * (ψ x * ψ x) -/ ring)
    ((h1 z).add (h0 _ (.smul (.mul (by fun_prop) (.inner (.const z) ((hG.1 i).sub (hG.1 j)))) (.const z))))
    ((h0 (fun x => (ψ x * ψ x * dot x fun k => dip i j k • z) • z) (by fun_prop)).congr fun x _ => by
      --> z : Space;  κ : Fin 3;  hz : z.ofLp κ = 0;  x : X N;  x✝ : Good x
      --> ⊢ ⟪(ψ x * ψ x * dot x fun k => dip i j k • z) • z, Y x⟫ = ⟪z, Y x⟫ * (ψ x * ψ x) * dot x fun k => dip i j k • z
      rw [real_inner_smul_left]; /-> ⊢ (ψ x * ψ x * dot x fun k => dip i j k • z) * ⟪z, Y x⟫ = ⟪z, Y x⟫ * (ψ x * ψ x) * dot x fun k => dip i j k • z -/ ring)
    fun x hx => ((hd z x fun a b n e => hx a b n (by rw [sub_eq_zero.1 e])).fun_mul
      ((hG.2.2 x _).fun_mul (hG.2.2 x _))).congr_deriv (by
        --> z : Space;  κ : Fin 3;  hz : z.ofLp κ = 0;  x : X N
        --> hx : x ∈ {x | ∀ (i j : Fin N), i ≠ j → (x i).ofLp κ ≠ (x j).ofLp κ}
        --> ⊢ Y' z x * (ψ (x + 0 • fun k => dip i j k • z) * ψ (x + 0 • fun k => dip i j k • z)) + ⟪z, Y (x + 0 • fun k => dip i j k • z)⟫ * (dot (fun k => dip i j k • z) (G x) * ψ (x + 0 • fun k => dip i j k • z) + ψ (x + 0 • fun k => dip i j k • z) * dot (fun k => dip i j k • z) (G x)) = Y' z x * (ψ x * ψ x) + ⟪(2 * ψ x * ⟪z, G x i - G x j⟫) • z, Y x⟫
        simp only [zero_smul, add_zero, dot_comm _ (G x), dot_dip, real_inner_smul_left, real_inner_comm z]; /-> ⊢ Y' z x * (ψ x * ψ x) + ⟪z, Y x⟫ * (⟪z, G x i - G x j⟫ * ψ x + ψ x * ⟪z, G x i - G x j⟫) = Y' z x * (ψ x * ψ x) + 2 * ψ x * ⟪z, G x i - G x j⟫ * ⟪z, Y x⟫ -/ ring)
  --> k : ∀ (z : Space) (κ : Fin 3), z.ofLp κ = 0 → HasE β (fun x => Y' z x * (ψ x * ψ x) + ⟪(2 * ψ x * ⟪z, G x i - G x j⟫) • z, Y x⟫ - β * (⟪z, Y x⟫ * (ψ x * ψ x) * dot x fun k => dip i j k • z)) 0
  refine (HasE.sum univ fun (κ : Fin 3) _ => k (EuclideanSpace.single κ 1) (κ + 1) (by simp)).congr (fun x hx => ?_) (by simp)
  --> x : X N;  hx : Good x
  --> ⊢ ∑ i_1, (Y' (EuclideanSpace.single i_1 1) x * (ψ x * ψ x) + ⟪(2 * ψ x * ⟪EuclideanSpace.single i_1 1, G x i - G x j⟫) • EuclideanSpace.single i_1 1, Y x⟫ - β * (⟪EuclideanSpace.single i_1 1, Y x⟫ * (ψ x * ψ x) * dot x fun k => dip i j k • EuclideanSpace.single i_1 1)) = …
  simp only [← e x hx, dot_dip, real_inner_comm _ (x i - x j), real_inner_smul_left, inner_e, Fin.sum_univ_three]
  simp [inner3, rel]; ring

/-- The divergence of a radial field. -/
lemma stein_rad (i j : Fin N) {p q} (h : p ≠ q) (n : ℕ) :
    HasE β (fun x => 2 * ψ x * ⟪rel β ψ G i j x, (‖x p - x q‖ ^ n / ‖x p - x q‖) • un (x p - x q)⟫ +
      (dip i j p - dip i j q) * (n + 1) * (‖x p - x q‖ ^ n / ‖x p - x q‖ ^ 2) * (ψ x * ψ x)) 0 := by
  have t := hψ.1.bd.tm
  --> t : Tm ψ
  refine stein hβ hψ hG i j (Y' := fun z x => (dip i j p - dip i j q) * (‖x p - x q‖ ^ n / ‖x p - x q‖ ^ 2) *
    (⟪z, z⟫ + (n - 2) * ⟪z, un (x p - x q)⟫ ^ 2)) (fun F hF => ?_) (fun z => ?_) (fun z x g => ?_) fun x g => ?_
  --> F : X N → Space;  hF : Tm F  ⊢ In β fun x => ⟪F x, (‖x p - x q‖ ^ n / ‖x p - x q‖) • un (x p - x q)⟫
  · exact (Tm.in1 (f := fun x => ‖x p - x q‖ ^ n * ⟪F x, un (x p - x q)⟫) (by fun_prop) hβ p q).congr
      fun x _ => by rw [inner_smul_right]; /-> x : X N;  x✝ : Good x  ⊢ ‖x p - x q‖ ^ n * ⟪F x, un (x p - x q)⟫ / ‖x p - x q‖ = ‖x p - x q‖ ^ n / ‖x p - x q‖ * ⟪F x, un (x p - x q)⟫ -/ ring
  --> z : Space
  --> ⊢ In β fun x => (dip i j p - dip i j q) * (‖x p - x q‖ ^ n / ‖x p - x q‖ ^ 2) * (⟪z, z⟫ + (↑n - 2) * ⟪z, un (x p - x q)⟫ ^ 2) * (ψ x * ψ x)
  · exact (Tm.in2 (f := fun x => (dip i j p - dip i j q) * ‖x p - x q‖ ^ n *
      (⟪z, z⟫ + (n - 2) * ⟪z, un (x p - x q)⟫ ^ 2) * (ψ x * ψ x)) (by fun_prop) hβ p q).congr fun x _ => by ring
  --> z : Space;  x : X N;  g : Good x
  --> ⊢ HasDerivAt (fun t => ⟪z, (‖(x + t • fun k => dip i j k • z) p - (x + t • fun k => dip i j k • z) q‖ ^ n / ‖(x + t • fun k => dip i j k • z) p - (x + t • fun k => dip i j k • z) q‖) • un ((x + t • fun k => dip i j k • z) p - (x + t • fun k => dip i j k • z) q)⟫) ((dip i j p - dip i j q) * (‖x p - x q‖ ^ n / ‖x p - x q‖ ^ 2) * (⟪z, z⟫ + (↑n - 2) * ⟪z, un (x p - x q)⟫ ^ 2)) 0
  · have e := g p q h
    --> e : x p - x q ≠ 0
    have e' := norm_ne_zero_iff.2 e
    --> e' : ‖x p - x q‖ ≠ 0
    simp only [shift_sub]
    --> ⊢ HasDerivAt (fun t => ⟪z, (‖x p - x q + t • (dip i j p - dip i j q) • z‖ ^ n / ‖x p - x q + t • (dip i j p - dip i j q) • z‖) • un (x p - x q + t • (dip i j p - dip i j q) • z)⟫) … 0
    refine ((hasDerivAt_const _ z).inner ℝ ((((norm_deriv e _).fun_pow n).fun_div (norm_deriv e _) (by simpa)).fun_smul
      (un_deriv e _))).congr_deriv ?_
    simp only [zero_smul, add_zero, inner_add_right, inner_sub_right, inner_smul_right, real_inner_smul_left, inner_zero_left]
    --> ⊢ ‖x p - x q‖ ^ n / ‖x p - x q‖ * (‖x p - x q‖⁻¹ * ((dip i j p - dip i j q) * ⟪z, z⟫ - (dip i j p - dip i j q) * ⟪z, un (x p - x q)⟫ * ⟪z, un (x p - x q)⟫)) + (↑n * ‖x p - x q‖ ^ (n - 1) * ((dip i j p - dip i j q) * ⟪z, un (x p - x q)⟫) * ‖x p - x q‖ - ‖x p - x q‖ ^ n * ((dip i j p - dip i j q) * ⟪z, un (x p - x q)⟫)) / ‖x p - x q‖ ^ 2 * ⟪z, un (x p - x q)⟫ + ‖x p - x q‖ ^ n / ‖x p - x q‖ * 0 = … * …
    cases n <;> push_cast [Nat.add_sub_cancel] <;> field_simp <;> ring
  --> x : X N;  g : Good x
  --> ⊢ ∑ k, (dip i j p - dip i j q) * (‖x p - x q‖ ^ n / ‖x p - x q‖ ^ 2) * (⟪EuclideanSpace.single k 1, EuclideanSpace.single k 1⟫ + (↑n - 2) * ⟪EuclideanSpace.single k 1, un (x p - x q)⟫ ^ 2) = …
  · have := (inner3 _ _).symm.trans (un_self (g p q h))
    --> this : (un (x p - x q)).ofLp 0 * (un (x p - x q)).ofLp 0 + (un (x p - x q)).ofLp 1 * (un (x p - x q)).ofLp 1 + (un (x p - x q)).ofLp 2 * (un (x p - x q)).ofLp 2 = 1
    simp only [inner_e, e_self, Fin.sum_univ_three]
    --> ⊢ … * (1 + (↑n - 2) * (un (x p - x q)).ofLp 0 ^ 2) + (dip i j p - dip i j q) * (‖x p - x q‖ ^ n / ‖x p - x q‖ ^ 2) * (1 + (↑n - 2) * (un (x p - x q)).ofLp 1 ^ 2) + (dip i j p - dip i j q) * (‖x p - x q‖ ^ n / ‖x p - x q‖ ^ 2) * (1 + (↑n - 2) * (un (x p - x q)).ofLp 2 ^ 2) = …
    linear_combination (dip i j p - dip i j q) * (‖x p - x q‖ ^ n / ‖x p - x q‖ ^ 2) * (n - 2) * this

/-- The divergence of the part of a unit vector along the pair. -/
lemma stein_par {i j p q : Fin N} (n : i ≠ j) (h : p ≠ q) :
    HasE β (fun x => 2 * ψ x * ⟪rel β ψ G i j x, ⟪un (x i - x j), un (x p - x q)⟫ • un (x i - x j)⟫ +
      (4 * ⟪un (x i - x j), un (x p - x q)⟫ / ‖x i - x j‖ +
      (dip i j p - dip i j q) * (1 - ⟪un (x i - x j), un (x p - x q)⟫ ^ 2) / ‖x p - x q‖) * (ψ x * ψ x)) 0 := by
  have t := hψ.1.bd.tm
  --> t : Tm ψ
  let A (z u v : Space) := 2 * (⟪z, v⟫ * ⟪z, u⟫ + ⟪u, v⟫ * (⟪z, z⟫ - 2 * ⟪z, u⟫ ^ 2))
  let B (z u v : Space) := (dip i j p - dip i j q) * (⟪z, u⟫ - ⟪z, v⟫ * ⟪u, v⟫) * ⟪z, u⟫
  refine stein hβ hψ hG i j (Y' := fun z x => A z (un (x i - x j)) (un (x p - x q)) / ‖x i - x j‖ +
    B z (un (x i - x j)) (un (x p - x q)) / ‖x p - x q‖) (fun F hF => Tm.in0 (by fun_prop) hβ) (fun z => ?_)
    (fun z x g => ?_) fun x g => ?_
  --> z : Space
  --> ⊢ In β fun x => (A z (un (x i - x j)) (un (x p - x q)) / ‖x i - x j‖ + B z (un (x i - x j)) (un (x p - x q)) / ‖x p - x q‖) * (ψ x * ψ x)
  · exact ((Tm.in1 (f := fun x => A z (un (x i - x j)) (un (x p - x q)) * (ψ x * ψ x)) (by simp only [A]; fun_prop) hβ i j).add
      (Tm.in1 (f := fun x => B z (un (x i - x j)) (un (x p - x q)) * (ψ x * ψ x)) (by simp only [B]; fun_prop) hβ p q)).congr
      fun x _ => by ring
  --> z : Space;  x : X N;  g : Good x
  --> ⊢ HasDerivAt (fun t => ⟪z, ⟪un ((x + t • fun k => dip i j k • z) i - (x + t • fun k => dip i j k • z) j), un ((x + t • fun k => dip i j k • z) p - (x + t • fun k => dip i j k • z) q)⟫ • un ((x + t • fun k => dip i j k • z) i - (x + t • fun k => dip i j k • z) j)⟫) (A z (un (x i - x j)) (un (x p - x q)) / ‖x i - x j‖ + B z (un (x i - x j)) (un (x p - x q)) / ‖x p - x q‖) 0
  · simp only [shift_sub]
    --> ⊢ HasDerivAt (fun t => ⟪z, ⟪un (x i - x j + t • (dip i j i - dip i j j) • z), un (x p - x q + t • (dip i j p - dip i j q) • z)⟫ • un (x i - x j + t • (dip i j i - dip i j j) • z)⟫) … 0
    refine ((hasDerivAt_const _ z).inner ℝ (((un_deriv (g i j n) _).inner ℝ (un_deriv (g p q h) _)).fun_smul
      (un_deriv (g i j n) _))).congr_deriv ?_
    have : dip i j i - dip i j j = 2 := by norm_num [dip, n, n.symm]
    simp only [zero_smul, add_zero, inner_add_right, inner_sub_right, inner_sub_left, inner_smul_right,
      real_inner_smul_left, inner_zero_left, A, B, this, real_inner_comm z (un _)]
    ring
  --> x : X N;  g : Good x
  --> ⊢ ∑ k, (A (EuclideanSpace.single k 1) (un (x i - x j)) (un (x p - x q)) / ‖x i - x j‖ + B (EuclideanSpace.single k 1) (un (x i - x j)) (un (x p - x q)) / ‖x p - x q‖) = … + …
  · have a := (inner3 _ _).symm.trans (un_self (g i j n))
    --> a : (un (x i - x j)).ofLp 0 * (un (x i - x j)).ofLp 0 + (un (x i - x j)).ofLp 1 * (un (x i - x j)).ofLp 1 + (un (x i - x j)).ofLp 2 * (un (x i - x j)).ofLp 2 = 1
    have b := inner3 (un (x i - x j)) (un (x p - x q))
    --> b : ⟪un (x i - x j), un (x p - x q)⟫ = (un (x i - x j)).ofLp 0 * (un (x p - x q)).ofLp 0 + (un (x i - x j)).ofLp 1 * (un (x p - x q)).ofLp 1 + (un (x i - x j)).ofLp 2 * (un (x p - x q)).ofLp 2
    simp only [A, B, inner_e, e_self, Fin.sum_univ_three]
    generalize ⟪un (x i - x j), un (x p - x q)⟫ = c at *
    --> c : ℝ
    --> b : c = (un (x i - x j)).ofLp 0 * (un (x p - x q)).ofLp 0 + (un (x i - x j)).ofLp 1 * (un (x p - x q)).ofLp 1 + (un (x i - x j)).ofLp 2 * (un (x p - x q)).ofLp 2
    --> ⊢ (long)
    linear_combination ((dip i j p - dip i j q) / ‖x p - x q‖ - 4 * c / ‖x i - x j‖) * a +
      ((dip i j p - dip i j q) * c / ‖x p - x q‖ - 2 / ‖x i - x j‖) * b

/-- What a third particle adds to the field of a pair. -/
def third (ν : ℝ) (p q r : Space) : Space := (1 / 2 : ℝ) • (un (p - r) - un (q - r)) - ν • torque p q r

variable {m : ℕ → ℕ → ℕ → ℝ} (hm : ∀ {a b c : Fin N}, a ≠ b → a ≠ c → b ≠ c → ∀ n i j,
  HasE β (fun x => mon n i j (x a - x b) (x a - x c) * (ψ x * ψ x)) (m n i j))
include hm

/-- The only four-body term is a product of two torques, and reflection positivity gives its sign. -/
lemma third_off {ν : ℝ} (hν : 0 ≤ ν * (1 - ν)) {i j k l : Fin N} (ij : i ≠ j) (ik : i ≠ k) (jk : j ≠ k)
    (il : i ≠ l) (jl : j ≠ l) (kl : k ≠ l) :
    Up β (fun x => ⟪third ν (x i) (x j) (x k), third ν (x i) (x j) (x l)⟫ * (ψ x * ψ x)) (m 2 0 1 / 2) := by
  have t := hψ.1.bd.tm
  --> t : Tm ψ
  have c := hψ.mul hψ
  --> c : Cone fun x => ψ x * ψ x
  have z {i j : Fin N} (ij : j ≠ i) (jk : j ≠ k) (il : i ≠ l) :
      HasE β (fun x => ⟪un (x i - x k), un (x j - x l)⟫ * (ψ x * ψ x)) 0 := by
    refine ⟨Tm.in0 (by fun_prop) hβ, ?_⟩
    --> ⊢ ∫ (x : X N), ⟪un (x i - x k), un (x j - x l)⟫ * (ψ x * ψ x) * wt β x = 0
    have := integral_perm (Equiv.swap i k) fun x => ⟪un (x i - x k), un (x j - x l)⟫ * (ψ x * ψ x) * wt β x
    --> this : ∫ (x : X N), ⟪un ((x ∘ ⇑(Equiv.swap i k)) i - (x ∘ ⇑(Equiv.swap i k)) k), un ((x ∘ ⇑(Equiv.swap i k)) j - (x ∘ ⇑(Equiv.swap i k)) l)⟫ * (ψ (x ∘ ⇑(Equiv.swap i k)) * ψ (x ∘ ⇑(Equiv.swap i k))) * wt β (x ∘ ⇑(Equiv.swap i k)) = ∫ (x : X N), ⟪un (x i - x k), un (x j - x l)⟫ * (ψ x * ψ x) * wt β x
    simp only [hψ.2 _ _, wt_perm, Function.comp_apply, Equiv.swap_apply_left, Equiv.swap_apply_right,
      Equiv.swap_apply_of_ne_of_ne ij jk, Equiv.swap_apply_of_ne_of_ne il.symm kl.symm,
      fun x : X N => un_rev (x k) (x i), inner_neg_left, neg_mul, integral_neg] at this
    --> this : -∫ (a : X N), ⟪un (a i - a k), un (a j - a l)⟫ * (ψ a * ψ a) * wt β a = …
    linarith
  have r (κ : Fin 3) : Up β (fun x => -(ν * (1 - ν)) *
      (torque (x i) (x j) (x k) κ * torque (x i) (x j) (x l) κ * (ψ x * ψ x))) 0 := by
    have := (c.3 k l kl).pos c.1 kl hβ (fun q => torque (q.1 i) (q.1 j) q.2 κ)
      (by simp only [← inner_e, torque]; fun_prop) (1 + 1 + 1 * (1 + 1) * 1) fun q => by
        --> q : X N × Space  ⊢ |(torque (q.1 i) (q.1 j) q.2).ofLp κ| ≤ 1 + 1 + 1 * (1 + 1) * 1
        have b := norm_sub_le_of_le (un_norm (q.1 i - q.2)) (un_norm (q.1 j - q.2))
        --> b : ‖un (q.1 i - q.2) - un (q.1 j - q.2)‖ ≤ 1 + 1
        refine (PiLp.norm_apply_le (torque _ _ _) κ).trans (norm_sub_le_of_le b ?_)
        --> ⊢ ‖⟪un (q.1 i - q.1 j), un (q.1 i - q.2) - un (q.1 j - q.2)⟫ • un (q.1 i - q.1 j)‖ ≤ 1 * (1 + 1) * 1
        rw [norm_smul]; gcongr ?_ * ?_
        --> ⊢ ‖⟪un (q.1 i - q.1 j), un (q.1 i - q.2) - un (q.1 j - q.2)⟫‖ ≤ 1 * (1 + 1)
        exacts [(norm_inner_le_norm _ _).trans (by gcongr; exact un_norm _), un_norm _]
    --> this : 0 ≤ Ex β fun x => (torque ((rest k l x, x k).1 i) ((rest k l x, x k).1 j) (rest k l x, x k).2).ofLp κ * (torque ((rest k l x, x l).1 i) ((rest k l x, x l).1 j) (rest k l x, x l).2).ofLp κ * (ψ x * ψ x)
    simp only [rest, ik, jk, il, jl, or_self, if_false] at this
    --> this : 0 ≤ Ex β fun x => (torque (x i) (x j) (x k)).ofLp κ * (torque (x i) (x j) (x l)).ofLp κ * (ψ x * ψ x)
    exact ((Tm.in0 (by simp only [← inner_e, torque]; fun_prop) hβ).hasE.mul (-(ν * (1 - ν)))).up.mono
      (fun _ _ => le_rfl) (by linarith [mul_nonneg hν this])
  refine (((((((hm ik il kl 2 0 1).add (hm jk jl kl 2 0 1)).sub (z ij.symm jk il)).sub (z ij ik jl)).mul (1 / 4)).up.add
    ((r 0).add (r 1))).add (r 2)).mono (fun x g => le_of_eq ?_) (by linarith)
  --> x : X N;  g : Good x  ⊢ (long)
  have := inner3 (torque (x i) (x j) (x k)) (torque (x i) (x j) (x l))
  --> this : ⟪torque (x i) (x j) (x k), torque (x i) (x j) (x l)⟫ = (torque (x i) (x j) (x k)).ofLp 0 * (torque (x i) (x j) (x l)).ofLp 0 + (torque (x i) (x j) (x k)).ofLp 1 * (torque (x i) (x j) (x l)).ofLp 1 + (torque (x i) (x j) (x k)).ofLp 2 * (torque (x i) (x j) (x l)).ofLp 2
  --> ⊢ (long)
  conv_lhs at this => simp only [torque, inner_sub_left, inner_sub_right, inner_smul_right, real_inner_smul_left, un_self (g i j ij)]
  conv_lhs => simp only [third, torque, inner_sub_left, inner_sub_right, inner_smul_right, real_inner_smul_left, un_self (g i j ij)]
  simp only [mon, div_self (pow_ne_zero 2 (norm_ne_zero_iff.2 (g i k ik))), div_self (pow_ne_zero 2 (norm_ne_zero_iff.2 (g j k jk))),
    real_inner_comm (un (x i - x j))] at this ⊢
  linear_combination -(ν * (1 - ν)) * ψ x ^ 2 * this

lemma third_diag (hp : PolBound) {ν : ℝ} (hν : 0 ≤ ν * (1 - ν)) {i j k : Fin N} (ij : i ≠ j) (ik : i ≠ k) (jk : j ≠ k) :
    Up β (fun x => ⟪third ν (x i) (x j) (x k), third ν (x i) (x j) (x k)⟫ * (ψ x * ψ x))
      ((m 2 0 0 - m 2 0 1) / 2 - ν * (1 - ν) * pol Rat.cast (m 2)) := by
  have t := hψ.1.bd.tm
  --> t : Tm ψ
  let F (i j k : Fin N) (x : X N) := ⟪third ν (x i) (x j) (x k), third ν (x i) (x j) (x k)⟫ * (ψ x * ψ x)
  have h (i j k) := (Tm.in0 (f := F i j k) (by simp only [F, third, torque]; fun_prop) hβ).hasE
  --> h : ∀ (i j k : Fin N), HasE β (F i j k) (Ex β (F i j k))
  have e {i j k : Fin N} (ij : i ≠ j) (ik : i ≠ k) (jk : j ≠ k) : Ex β (F j k i) = Ex β (F i j k) := by
    refine .trans ?_ (integral_perm (Equiv.swap i j * Equiv.swap j k) _)
    --> ⊢ Ex β (F j k i) = ∫ (x : X N), F i j k (x ∘ ⇑(Equiv.swap i j * Equiv.swap j k)) * wt β (x ∘ ⇑(Equiv.swap i j * Equiv.swap j k))
    simp only [Ex, F, hψ.2 _ _, wt_perm]
    --> ⊢ ∫ (x : X N), ⟪third ν (x j) (x k) (x i), third ν (x j) (x k) (x i)⟫ * (ψ x * ψ x) * wt β x = ∫ (x : X N), ⟪third ν (… i) (… j) ((x ∘ ⇑(Equiv.swap i j * Equiv.swap j k)) k), third ν ((x ∘ ⇑(Equiv.swap i j * Equiv.swap j k)) i) ((x ∘ ⇑(Equiv.swap i j * Equiv.swap j k)) j) ((x ∘ ⇑(Equiv.swap i j * Equiv.swap j k)) k)⟫ * (ψ x * ψ x) * wt β x
    simp only [Function.comp_apply, Equiv.Perm.mul_apply, Equiv.swap_apply_left, Equiv.swap_apply_right,
      Equiv.swap_apply_of_ne_of_ne ij ik, Equiv.swap_apply_of_ne_of_ne ik.symm jk.symm]
  have q {i j k : Fin N} (ij : i ≠ j) (ik : i ≠ k) (jk : j ≠ k) : HasE β (fun x => (fun c => (1 - c) / 2 -
      ν * (1 - ν) * pol Rat.cast fun a b => (1 - c ^ 2) ^ a * c ^ b) ⟪un (x i - x j), un (x i - x k)⟫ * (ψ x * ψ x))
      ((m 2 0 0 - m 2 0 1) / 2 - ν * (1 - ν) * pol Rat.cast (m 2)) := by
    have h := hm ij ik jk 2
    --> h : ∀ (i_1 j_1 : ℕ), HasE β (fun x => mon 2 i_1 j_1 (x i - x j) (x i - x k) * (ψ x * ψ x)) (m 2 i_1 j_1)
    have p : HasE β (fun x => pol Rat.cast fun a b => mon 2 a b (x i - x j) (x i - x k) * (ψ x * ψ x)) (pol Rat.cast (m 2)) := by
      unfold pol; repeat first | exact (h _ _).mul _ | apply HasE.add
    refine ((((h 0 0).sub (h 0 1)).mul (1 / 2)).sub (p.mul (ν * (1 - ν)))).congr (fun x g => ?_) (by ring)
    --> x : X N;  g : Good x
    --> ⊢ (1 / 2 * (mon 2 0 0 (x i - x j) (x i - x k) * (ψ x * ψ x) - mon 2 0 1 (x i - x j) (x i - x k) * (ψ x * ψ x)) - ν * (1 - ν) * pol Rat.cast fun a b => mon 2 a b (x i - x j) (x i - x k) * (ψ x * ψ x)) = …
    simp only [pol, mon, div_self (pow_ne_zero 2 (norm_ne_zero_iff.2 (g i j ij)))]; ring
  have v {p q : Space} (r) (h : p - q ≠ 0) : ⟪third ν p q r, third ν p q r⟫ =
      (1 / 4 - ν * (1 - ν)) * (⟪un (r - p), un (r - p)⟫ + ⟪un (q - r), un (q - r)⟫ - 2 * ⟪un (r - p), un (r - q)⟫) +
      ν * (1 - ν) * (⟪un (p - q), un (p - r)⟫ + ⟪un (q - r), un (q - p)⟫) ^ 2 := by
    simp only [third, torque, inner_sub_left, inner_sub_right, inner_smul_right, real_inner_smul_left, un_self h,
      un_rev r p, un_rev r q, un_rev q p, inner_neg_left, inner_neg_right]
    simp only [real_inner_comm]; ring
  have := (((h i j k).add (h j k i)).add (h k i j)).le (((q ij ik jk).add (q jk ij.symm ik.symm)).add (q ik.symm jk.symm ij))
    fun x g => by
      --> x : X N;  g : Good x  ⊢ (long)
      have a := g i j ij; have b := g j k jk; have c := g k i ik.symm
      --> a : x i - x j ≠ 0;  b : x j - x k ≠ 0;  c : x k - x i ≠ 0  ⊢ (long)
      have := mul_le_mul_of_nonneg_left (hp _ _ _ (tri a b c)) (mul_nonneg hν (mul_self_nonneg (ψ x)))
      simp only [F, v _ a, v _ b, v _ c, un_self a, un_self b, un_self c, pol] at this ⊢
      linear_combination this
  --> this : Ex β (F i j k) + Ex β (F j k i) + Ex β (F k i j) ≤ (m 2 0 0 - m 2 0 1) / 2 - ν * (1 - ν) * pol Rat.cast (m 2) + ((m 2 0 0 - m 2 0 1) / 2 - ν * (1 - ν) * pol Rat.cast (m 2)) + ((m 2 0 0 - m 2 0 1) / 2 - ν * (1 - ν) * pol Rat.cast (m 2))
  exact (h i j k).up.mono (fun _ _ => le_rfl) (by linarith [e ij ik jk, e jk ij.symm ik.symm])

lemma edge (hp : PolBound) (P : Par) (hν : 0 ≤ (P.ν : ℝ) * (1 - P.ν)) (hN : 3 ≤ N) {i j : Fin N} (ij : i ≠ j) :
    Up β (fun x => ψ x * ψ x * (2 * N * ‖x i - x j‖⁻¹ + β ^ 2 / 2 * ‖x i - x j‖ ^ 2) - ‖G x i - G x j‖ ^ 2)
      ((3 * β - 4 * P.E / (N - 1)) * m 2 0 0 + (β ^ 2 - P.β ^ 2) / 4 * m 4 0 0 - Tv N P m) := by
  let s := (univ.erase i).erase j
  have hs {k} (h : k ∈ s) : j ≠ k ∧ i ≠ k := by simpa [s, eq_comm] using h
  have cs : (#s : ℝ) = N - 2 := by
    rw [cast_card_erase_of_mem (by simp [ij.symm]), cast_card_erase_of_mem (mem_univ i)]; simp; /-> ⊢ ↑N - 1 - 1 = ↑N - 2 -/ ring
  obtain ⟨k, hk⟩ : s.Nonempty := card_pos.1 (by rify at hN ⊢; /-> hN : 3 ≤ ↑N  ⊢ 0 < ↑(#s) -/ linarith)
  let g (x : X N) : ℝ := P.g0 / ‖x i - x j‖ + P.g1 + P.g2 * ‖x i - x j‖ + P.g3 * ‖x i - x j‖ ^ 2
  let Q (x : X N) := rel β ψ G i j x + (ψ x * g x) • un (x i - x j)
  let y (k) (x : X N) := third P.ν (x i) (x j) (x k)
  have di : dip i j i = 1 := by simp [dip, ij]
  have dj : dip i j j = -1 := by simp [dip, ij.symm]
  have A (k) (hk : k ∈ s) : Up β (fun x => 2 * ψ x * ⟪Q x, y k x⟫) (2 * (P.g0 * m 1 0 1 + P.g1 * m 2 0 1 +
      P.g2 * m 3 0 1 + P.g3 * m 4 0 1) - 2 * m 1 0 0 - 2 * P.ν * (m 1 1 0 + 4 * m 1 0 1 - 2 * m 1 0 0)) := by
    obtain ⟨jk, ik⟩ := hs hk
    --> jk : j ≠ k;  ik : i ≠ k
    have dk : dip i j k = 0 := by simp [dip, ik.symm, jk.symm]
    have h {a b : Fin N} (ab : a ≠ b) (ak : a ≠ k) (bk : b ≠ k) :=
      ((((((hm ab ak bk 1 0 1).mul (2 * P.g0 - 4 * P.ν * 1)).add ((hm ab ak bk 2 0 1).mul (2 * P.g1))).add
      ((hm ab ak bk 3 0 1).mul (2 * P.g2))).add ((hm ab ak bk 4 0 1).mul (2 * P.g3))).sub ((hm ab ak bk 1 0 1).mul (4 * P.ν))).mul (1 / 2)
      |>.add (((hm ak ab bk.symm 1 0 0).mul (2 * P.ν - 1)).sub ((hm ak ab bk.symm 1 1 0).mul P.ν))
      |>.add ((((stein_rad hβ hψ hG i j ak 1).mul (1 / 2 - P.ν)).add ((stein_par hβ hψ hG ij ak).mul P.ν)).mul (dip i j a))
    refine (((h ij ik jk).add (h ij.symm jk ik)).congr (fun x gx => ?_) (by ring)).up
    --> x : X N;  gx : Good x  ⊢ (long)
    have a := norm_ne_zero_iff.2 (gx i j ij); have b := norm_ne_zero_iff.2 (gx i k ik); have c := norm_ne_zero_iff.2 (gx j k jk)
    --> a : ‖x i - x j‖ ≠ 0;  b : ‖x i - x k‖ ≠ 0;  c : ‖x j - x k‖ ≠ 0  ⊢ (long)
    simp only [mon, Q, y, g, third, torque, di, dj, dk, inner_add_left, inner_sub_right, inner_smul_right, real_inner_smul_left,
      un_self (gx i j ij), un_rev (x j) (x i), norm_sub_rev (x j) (x i), inner_neg_left, inner_neg_right,
      real_inner_comm (un (x i - x j)) (un _)]
    push_cast; field_simp; ring
  have B := Up.sum s fun k hk => (A k hk).add ((third_diag hβ hψ hG hm hp hν ij (hs hk).2 (hs hk).1).add
    ((Up.sum (s.erase k) fun l hl => third_off hβ hψ hG hm hν ij (hs hk).2 (hs hk).1 (hs (mem_of_mem_erase hl)).2
      (hs (mem_of_mem_erase hl)).1 (ne_of_mem_erase hl).symm).mono (fun _ _ => le_rfl)
      (s := (N - 2 - 1) * (m 2 0 1 / 2)) (by rw [cast_card_erase_of_mem hk, cs])))
  rw [cs] at B
  replace B := B.mono (g := fun x => -⟪Q x, Q x⟫) (fun x _ => by
    --> x : X N;  x✝ : Good x
    --> ⊢ -⟪Q x, Q x⟫ ≤ ∑ i_1 ∈ s, (2 * ψ x * ⟪Q x, y i_1 x⟫ + (⟪third (↑P.ν) (x i) (x j) (x i_1), third (↑P.ν) (x i) (x j) (x i_1)⟫ * (ψ x * ψ x) + ∑ i_2 ∈ s.erase i_1, ⟪third (↑P.ν) (x i) (x j) (x i_1), third (↑P.ν) (x i) (x j) (x i_2)⟫ * (ψ x * ψ x)))
    have := real_inner_self_nonneg (x := Q x + ψ x • ∑ k ∈ s, y k x)
    --> this : 0 ≤ ⟪Q x + ψ x • ∑ k ∈ s, y k x, Q x + ψ x • ∑ k ∈ s, y k x⟫
    rw [sum_congr rfl fun k hk => congrArg _ (add_sum_erase s (fun l => ⟪y k x, y l x⟫ * (ψ x * ψ x)) hk)]
    --> ⊢ -⟪Q x, Q x⟫ ≤ ∑ k ∈ s, (2 * ψ x * ⟪Q x, y k x⟫ + ∑ x_1 ∈ s, ⟪y k x, y x_1 x⟫ * (ψ x * ψ x))
    simp only [sum_add_distrib, ← mul_sum, ← sum_mul, ← inner_sum, ← sum_inner]
    --> ⊢ -⟪Q x, Q x⟫ ≤ 2 * ψ x * ⟪Q x, ∑ i ∈ s, y i x⟫ + ⟪∑ i ∈ s, y i x, ∑ i ∈ s, y i x⟫ * (ψ x * ψ x)
    simp only [real_inner_add_add_self, real_inner_smul_left, inner_smul_right] at this
    --> this : 0 ≤ ⟪Q x, Q x⟫ + 2 * (ψ x * ⟪Q x, ∑ k ∈ s, y k x⟫) + ψ x * (ψ x * ⟪∑ k ∈ s, y k x, ∑ k ∈ s, y k x⟫)
    linarith) le_rfl
  --> B : Up β (fun x => -⟪Q x, Q x⟫) ((↑N - 2) * (2 * (↑P.g0 * m 1 0 1 + ↑P.g1 * m 2 0 1 + ↑P.g2 * m 3 0 1 + ↑P.g3 * m 4 0 1) - 2 * m 1 0 0 - 2 * ↑P.ν * (m 1 1 0 + 4 * m 1 0 1 - 2 * m 1 0 0) + ((m 2 0 0 - m 2 0 1) / 2 - ↑P.ν * (1 - ↑P.ν) * pol Rat.cast (m 2) + (↑N - 2 - 1) * (m 2 0 1 / 2))))
  have M (n c) := (hm ij (hs hk).2 (hs hk).1 n 0 0).mul c
  --> M : ∀ (n : ℕ) (c : ℝ), HasE β (fun x => c * (mon n 0 0 (x i - x j) (x i - x k) * (ψ x * ψ x))) (c * m n 0 0)
  have S (n c) := (stein_rad hβ hψ hG i j ij n).mul c
  --> S : ∀ (n : ℕ) (c : ℝ), HasE β (fun x => c * (2 * ψ x * ⟪rel β ψ G i j x, (‖x i - x j‖ ^ n / ‖x i - x j‖) • un (x i - x j)⟫ + (dip i j i - dip i j j) * (↑n + 1) * (‖x i - x j‖ ^ n / ‖x i - x j‖ ^ 2) * (ψ x * ψ x))) (c * 0)
  have C := (M 0 (P.g0 ^ 2 - 2 * P.g0)).add <| (M 1 (2 * N - 4 * P.g1 + 2 * P.g0 * P.g1)).add <|
    (M 2 (P.g1 ^ 2 + 2 * P.g0 * P.g2 - 6 * P.g2 + 3 * β)).add <| (M 3 (2 * P.g0 * P.g3 + 2 * P.g1 * P.g2 - 8 * P.g3)).add <|
    (M 4 (P.g2 ^ 2 + 2 * P.g1 * P.g3 + β ^ 2 / 4)).add <| (M 5 (2 * P.g2 * P.g3)).add <| (M 6 (P.g3 ^ 2)).add <|
    (S 0 P.g0).add <| (S 1 P.g1).add <| (S 2 (P.g2 - β / 2)).add (S 3 P.g3)
  refine (B.add C.up).mono (fun x gx => le_of_eq ?_) (le_of_eq (by unfold Tv; ring))
  --> x : X N;  gx : Good x  ⊢ (long)
  have a := norm_ne_zero_iff.2 (gx i j ij)
  --> a : ‖x i - x j‖ ≠ 0  ⊢ (long)
  have e : G x i - G x j = rel β ψ G i j x + (β / 2 * ψ x * ‖x i - x j‖) • un (x i - x j) := by
    rw [un, smul_smul, mul_inv_cancel_right₀ a, rel, sub_add_cancel]
  rw [← real_inner_self_eq_norm_sq (G x i - G x j), e]
  simp only [mon, Q, g, di, dj, real_inner_add_add_self, real_inner_smul_left, inner_smul_right, un_self (gx i j ij)]
  push_cast; field_simp; ring

lemma energy (hp : PolBound) (P : Par) (hν : 0 ≤ (P.ν : ℝ) * (1 - P.ν)) (hN : 3 ≤ N) (eβ : P.β = β) (hT : 0 ≤ Tv N P m) :
    ∃ r ≥ 0, HasE β (fun x => dot (G x) (G x) - ψ x * ψ x * (pot x + β ^ 2 / 2 * dot x x - 3 * N * β / 2 + 2 * P.E)) r := by
  have t := hψ.1.bd.tm
  --> t : Tm ψ
  have Z : HasE β (fun x => ψ x * ψ x) (m 2 0 0) :=
    (@hm ⟨0, by omega⟩ ⟨1, by omega⟩ ⟨2, by omega⟩ (by simp) (by simp) (by simp) 2 0 0).congr
      (fun x g => by rw [mon, div_self (pow_ne_zero 2 (norm_ne_zero_iff.2 (g _ _ (by simp))))]; ring) rfl
  have cm (κ : Fin 3) := ibp hβ (f := fun x => (dot x fun _ => EuclideanSpace.single κ 1) * (ψ x * ψ x))
    (f' := fun x => N * (ψ x * ψ x)) (v := fun _ => EuclideanSpace.single κ 1) (by fun_prop) (by fun_prop) fun x => by
      --> κ : Fin 3;  x : X N
      --> ⊢ HasDerivAt (fun t => (dot (x + t • fun x => EuclideanSpace.single κ 1) fun x => EuclideanSpace.single κ 1) * (ψ (x + t • fun x => EuclideanSpace.single κ 1) * ψ (x + t • fun x => EuclideanSpace.single κ 1))) (↑N * (ψ x * ψ x)) 0
      simp only [dot_add_l, dot_smul_l]
      --> ⊢ HasDerivAt (fun t => ((dot x fun x => EuclideanSpace.single κ 1) + t * dot (fun x => EuclideanSpace.single κ 1) fun x => EuclideanSpace.single κ 1) * …) (↑N * (ψ x * ψ x)) 0
      refine ((((hasDerivAt_id' _).mul_const _).const_add _).fun_mul ((hG.2.2 x _).fun_mul (hG.2.2 x _))).congr_deriv ?_
      simp [dot, ← inner_sum, hG.2.1]
  --> cm : ∀ (κ : Fin 3), HasE β (fun x => ↑N * (ψ x * ψ x) - β * ((dot x fun x => EuclideanSpace.single κ 1) * (ψ x * ψ x) * dot x fun x => EuclideanSpace.single κ 1)) 0
  have I : In β fun x => dot (G x) (G x) - ψ x * ψ x * (pot x + β ^ 2 / 2 * dot x x - 3 * N * β / 2 + 2 * P.E) :=
    ((((Tm.sum univ fun i => (hG.1 i).inner (hG.1 i)).sub (g := fun x => ψ x * ψ x *
      (β ^ 2 / 2 * dot x x - 3 * N * β / 2 + 2 * P.E)) (by unfold dot; fun_prop)).in0 hβ).add
      ((t.mul t).neg.in_pot hβ)).congr fun x _ => by unfold dot; /-> x : X N;  x✝ : Good x  ⊢ ∑ i, ⟪G x i, G x i⟫ - ψ x * ψ x * (β ^ 2 / 2 * ∑ i, ⟪x i, x i⟫ - 3 * ↑N * β / 2 + 2 * ↑P.E) + -(ψ x * ψ x) * pot x = ∑ i, ⟪G x i, G x i⟫ - ψ x * ψ x * (pot x + β ^ 2 / 2 * ∑ i, ⟪x i, x i⟫ - 3 * ↑N * β / 2 + 2 * ↑P.E) -/ ring
  have U := Up.sum univ fun i _ => (Up.sum (univ.erase i) fun j hj => edge hβ hψ hG hm hp P hν hN (ne_of_mem_erase hj).symm).mono
    (fun x _ => (sum_erase _ (by simp)).ge) (s := (3 * β * (N - 1) - 4 * P.E) * m 2 0 0) (by
      --> i : Fin N;  x✝ : i ∈ univ
      --> ⊢ ↑(#(univ.erase i)) * ((3 * β - 4 * ↑P.E / (↑N - 1)) * m 2 0 0 + (β ^ 2 - ↑P.β ^ 2) / 4 * m 4 0 0 - Tv N P m) ≤ (3 * β * (↑N - 1) - 4 * ↑P.E) * m 2 0 0
      have : (0 : ℝ) < N - 1 := by rify at hN; /-> hN : 3 ≤ ↑N -/ linarith
      rw [cast_card_erase_of_mem (mem_univ i), card_fin, eβ]
      --> ⊢ (↑N - 1) * (… + (β ^ 2 - β ^ 2) / 4 * m 4 0 0 - Tv N P m) ≤ …
      refine le_trans (le_of_eq ?_) (sub_le_self _ (mul_nonneg this.le hT)); field_simp; /-> ⊢ 4 * ((↑N - 1) * 3 * β - 4 * ↑P.E) * m 2 0 0 + (↑N - 1) * β ^ 2 * (1 - 1) * m 4 0 0 - (↑N - 1) * 4 * Tv N P m = 4 * (((↑N - 1) * 3 * β - 4 * ↑P.E) * m 2 0 0 - (↑N - 1) * Tv N P m) -/ ring)
  --> U : Up β (fun x => ∑ i, ∑ x_1, (ψ x * ψ x * (2 * ↑N * ‖x i - x x_1‖⁻¹ + β ^ 2 / 2 * ‖x i - x x_1‖ ^ 2) - ‖G x i - G x x_1‖ ^ 2)) (↑(#univ) * ((3 * β * (↑N - 1) - 4 * ↑P.E) * m 2 0 0))
  obtain ⟨f, r, h, a, b⟩ := U.add (((((cm 0).add (cm 1)).add (cm 2)).sub (Z.mul (3 * N))).mul (-β) |>.add
    (Z.mul (4 * N * P.E - 3 * N ^ 2 * β))).up
  --> f : X N → ℝ;  r : ℝ;  h : HasE β f r
  --> b : r ≤ ↑(#univ) * ((3 * β * (↑N - 1) - 4 * ↑P.E) * m 2 0 0) + (-β * (0 + 0 + 0 - 3 * ↑N * m 2 0 0) + (4 * ↑N * ↑P.E - 3 * ↑N ^ 2 * β) * m 2 0 0)
  have lag (x : X N) : ∑ i, ∑ j, ‖x i - x j‖ ^ 2 = 2 * N * dot x x - 2 * ⟪∑ i, x i, ∑ i, x i⟫ := by
    simp only [norm_sub_sq_real, sum_add_distrib, sum_sub_distrib, ← mul_sum, ← inner_sum, ← sum_inner, sum_const, card_fin,
      nsmul_eq_mul, dot_self]; /-> ⊢ ↑N * ∑ x_1, ‖x x_1‖ ^ 2 - 2 * ⟪∑ i, x i, ∑ i, x i⟫ + ↑N * ∑ x_1, ‖x x_1‖ ^ 2 = 2 * ↑N * ∑ i, ‖x i‖ ^ 2 - 2 * ⟪∑ i, x i, ∑ i, x i⟫ -/ ring
  have := (I.hasE.mul (-2 * N)).le h fun x g => le_trans (le_of_eq (by
    --> x : X N;  g : Good x  ⊢ (long)
    have e (κ : Fin 3) : (dot x fun _ => EuclideanSpace.single κ 1) = (∑ i, x i) κ := by rw [dot, ← sum_inner, real_inner_comm, inner_e]
    --> e : ∀ (κ : Fin 3), (dot x fun x => EuclideanSpace.single κ 1) = (∑ i, x i).ofLp κ  ⊢ (long)
    simp only [sum_add_distrib, sum_sub_distrib, ← mul_sum, lag, hG.2.1, inner_zero_left, pot, e]
    rw [inner3]; ring)) (a x g)
  --> this : (-2 * ↑N * Ex β fun x => dot (G x) (G x) - ψ x * ψ x * (pot x + β ^ 2 / 2 * dot x x - 3 * ↑N * β / 2 + 2 * ↑P.E)) ≤ r
  rw [card_fin] at b
  --> b : r ≤ ↑N * … + …
  exact ⟨_, nonneg_of_mul_nonneg_right (by linarith) (show (0 : ℝ) < N by positivity), I.hasE⟩
end

/-! ## 6. Three particles of a network Gaussian form an acute triangle of resistances -/

/-- Two Gaussian vectors with correlation `ρ`. -/
def W2 (ρ : ℝ) (y : Space × Space) : ℝ := exp (-(‖y.1‖ ^ 2 + ‖y.2‖ ^ 2 - 2 * ρ * ⟪y.1, y.2⟫) / 2)

/-- The mean of `mon n i j` for two vectors with correlation `sin φ` and components of unit variance. -/
def gm (φ : ℝ) (n i j : ℕ) : ℝ :=
  cos φ ^ n / cos φ ^ 2 * (∫ y : Space × Space, mon n i j y.1 y.2 * W2 (sin φ) y) / ∫ y, W2 (sin φ) y

@[fun_prop] lemma W2_meas (ρ) : Measurable (W2 ρ) := by unfold W2; /-> ⊢ Measurable fun y => rexp (-(‖y.1‖ ^ 2 + ‖y.2‖ ^ 2 - 2 * ρ * ⟪y.1, y.2⟫) / 2) -/ fun_prop
@[fun_prop] lemma mon_meas (n i j) : Measurable fun y : Space × Space => mon n i j y.1 y.2 := by unfold mon; /-> ⊢ Measurable fun y => ‖y.1‖ ^ n / ‖y.1‖ ^ 2 * ((1 - ⟪un y.1, un y.2⟫ ^ 2) ^ i * ⟪un y.1, un y.2⟫ ^ j) -/ fun_prop

lemma W2_le {ρ : ℝ} (h : 0 ≤ ρ) (y) : ‖W2 ρ y‖ ≤ exp (-((1 - ρ) / 2) * ‖y.1‖ ^ 2) * exp (-((1 - ρ) / 2) * ‖y.2‖ ^ 2) := by
  have := mul_nonneg h (sq_nonneg ‖y.1 - y.2‖)
  --> this : 0 ≤ ρ * ‖y.1 - y.2‖ ^ 2
  rw [norm_sub_sq_real] at this
  --> this : 0 ≤ ρ * (‖y.1‖ ^ 2 - 2 * ⟪y.1, y.2⟫ + ‖y.2‖ ^ 2)
  rw [W2, norm_of_nonneg (exp_pos _).le, ← exp_add, exp_le_exp]; /-> ⊢ -(‖y.1‖ ^ 2 + ‖y.2‖ ^ 2 - 2 * ρ * ⟪y.1, y.2⟫) / 2 ≤ -((1 - ρ) / 2) * ‖y.1‖ ^ 2 + -((1 - ρ) / 2) * ‖y.2‖ ^ 2 -/ linarith

lemma W2_int {ρ : ℝ} (h : 0 ≤ ρ) (k : ρ < 1) : Integrable (W2 ρ) :=
  have i := gauss_int (half_pos (sub_pos.2 k))
  (i.mul_prod i).mono' (W2_meas ρ).aestronglyMeasurable (.of_forall (W2_le h))

lemma mon_int {ρ : ℝ} (h : 0 ≤ ρ) (k : ρ < 1) (n i j) : Integrable fun y : Space × Space => mon n i j y.1 y.2 * W2 ρ y := by
  have p := half_pos (sub_pos.2 k)
  --> p : 0 < (1 - ρ) / 2
  refine ((radial_int p n).mul_prod (gauss_int p)).mono' ((mon_meas n i j).mul (W2_meas ρ)).aestronglyMeasurable (.of_forall fun y => ?_)
  --> y : Space × Space
  --> ⊢ ‖mon n i j y.1 y.2 * W2 ρ y‖ ≤ ‖y.1‖ ^ n / ‖y.1‖ ^ 2 * rexp (-((1 - ρ) / 2) * ‖y.1‖ ^ 2) * rexp (-((1 - ρ) / 2) * ‖y.2‖ ^ 2)
  have a := un_inner y.1 y.2
  --> a : |⟪un y.1, un y.2⟫| ≤ 1
  have b : |1 - ⟪un y.1, un y.2⟫ ^ 2| ≤ 1 :=
    abs_le.2 ⟨by linarith [(sq_le_one_iff_abs_le_one _).2 a], by linarith [sq_nonneg ⟪un y.1, un y.2⟫]⟩
  rw [mul_assoc]
  --> ⊢ ‖mon n i j y.1 y.2 * W2 ρ y‖ ≤ ‖y.1‖ ^ n / ‖y.1‖ ^ 2 * (rexp (-((1 - ρ) / 2) * ‖y.1‖ ^ 2) * rexp (-((1 - ρ) / 2) * ‖y.2‖ ^ 2))
  refine norm_mul_le_of_le ?_ (W2_le h y)
  --> ⊢ ‖mon n i j y.1 y.2‖ ≤ ‖y.1‖ ^ n / ‖y.1‖ ^ 2
  simp only [mon, norm_mul, norm_div, norm_pow, norm_norm]
  --> ⊢ ‖y.1‖ ^ n / ‖y.1‖ ^ 2 * (‖1 - ⟪un y.1, un y.2⟫ ^ 2‖ ^ i * ‖⟪un y.1, un y.2⟫‖ ^ j) ≤ ‖y.1‖ ^ n / ‖y.1‖ ^ 2
  exact mul_le_of_le_one_right (by positivity) (mul_le_one₀ (pow_le_one₀ (abs_nonneg _) b) (by positivity) (pow_le_one₀ (abs_nonneg _) a))

/-- Integrating out the other particles. -/
lemma marginal {P : X N → ℝ} {W F : Space × Space → ℝ} {l : X N → Space × Space} {c : Space × Space → X N}
    (mP : Measurable P) (mW : Measurable W) (mF : Measurable F) (ml : Measurable l) (mc : Measurable c)
    (P0 : ∀ x, 0 ≤ P x) (W0 : ∀ y, 0 ≤ W y) (iP : Integrable P) (iW : Integrable W)
    (i1 : Integrable fun x => F (l x) * P x) (i2 : Integrable fun y => F y * W y)
    (e1 : ∀ x y, l (x + c y) = l x + y) (e2 : ∀ x y, P x * W (l x + y) = W (l x) * P (x + c y)) :
    (∫ x, F (l x) * P x) * ∫ y, W y = (∫ y, F y * W y) * ∫ x, P x := by
  have : (volume : Measure (Space × Space)).IsAddHaarMeasure := Measure.prod.instIsAddHaarMeasure _ _
  have : (volume : Measure (Space × Space)).IsNegInvariant :=
    ⟨((Measure.measurePreserving_neg volume).prod (Measure.measurePreserving_neg volume)).map_eq⟩
  have k (F : Space × Space → ℝ) (mF : Measurable F) : (∫⁻ x, .ofReal (F (l x) * P x)) * ∫⁻ y, .ofReal (W y) =
      (∫⁻ y, .ofReal (F y * W y)) * ∫⁻ x, .ofReal (P x) := calc
    _ = ∫⁻ x, ∫⁻ y, .ofReal (F (l x) * W (l x)) * .ofReal (P (x + c y)) := by
      rw [← lintegral_mul_const _ (by fun_prop)]
      --> ⊢ ∫⁻ (a : X N), ENNReal.ofReal (F (l a) * P a) * … = …
      refine lintegral_congr fun x => ?_
      --> x : X N  ⊢ ENNReal.ofReal (F (l x) * P x) * … = ∫⁻ (y : Space × Space), …
      rw [← lintegral_add_left_eq_self _ (l x), ← lintegral_const_mul _ (by fun_prop)]
      --> ⊢ ∫⁻ (a : Space × Space), ENNReal.ofReal (F (l x) * P x) * ENNReal.ofReal (W (l x + a)) ∂volume = …
      simp only [← ENNReal.ofReal_mul' (W0 _), ← ENNReal.ofReal_mul' (P0 _), mul_assoc, e2]
    _ = ∫⁻ y, ∫⁻ x, .ofReal (F (l x - y) * W (l x - y)) * .ofReal (P x) := by
      rw [lintegral_lintegral_swap (by apply Measurable.aemeasurable; /-> ⊢ Measurable (Function.uncurry fun x y => ENNReal.ofReal (F (l x) * W (l x)) * ENNReal.ofReal (P (x + c y))) -/ fun_prop)]
      --> ⊢ ∫⁻ (y : Space × Space) (x : X N), … = …
      exact lintegral_congr fun y => .trans (by simp [e1]) (lintegral_add_right_eq_self _ (c y))
    _ = _ := by
      rw [lintegral_lintegral_swap (by apply Measurable.aemeasurable; fun_prop), ← lintegral_const_mul _ (by fun_prop)]
      --> ⊢ ∫⁻ (y : X N) (x : Space × Space), ENNReal.ofReal (F (l y - x) * W (l y - x)) * ENNReal.ofReal (P y) = ∫⁻ (a : X N), … * ENNReal.ofReal (P a)
      refine lintegral_congr fun x => ?_
      --> x : X N
      --> ⊢ ∫⁻ (x_1 : Space × Space), ENNReal.ofReal (F (l x - x_1) * W (l x - x_1)) * ENNReal.ofReal (P x) = … * ENNReal.ofReal (P x)
      rw [lintegral_mul_const _ (by fun_prop), lintegral_sub_left_eq_self (fun y => .ofReal (F y * W y))]
  have a := congrArg ENNReal.toReal (k F mF)
  --> a : ((∫⁻ (x : X N), ENNReal.ofReal (F (l x) * P x)) * ∫⁻ (y : Space × Space), ENNReal.ofReal (W y)).toReal = ((∫⁻ (y : Space × Space), ENNReal.ofReal (F y * W y)) * ∫⁻ (x : X N), ENNReal.ofReal (P x)).toReal
  have b := congrArg ENNReal.toReal (k (-F ·) mF.neg)
  --> b : ((∫⁻ (x : X N), ENNReal.ofReal (-F (l x) * P x)) * ∫⁻ (y : Space × Space), ENNReal.ofReal (W y)).toReal = ((∫⁻ (y : Space × Space), ENNReal.ofReal (-F y * W y)) * ∫⁻ (x : X N), ENNReal.ofReal (P x)).toReal
  simp only [ENNReal.toReal_mul, neg_mul] at a b
  --> a : ….toReal * (∫⁻ (y : Space × Space), ENNReal.ofReal (W y)).toReal = ….toReal * (∫⁻ (x : X N), ENNReal.ofReal (P x)).toReal
  --> b : (∫⁻ (x : X N), ENNReal.ofReal (-(F (l x) * P x))).toReal * (∫⁻ (y : Space × Space), ENNReal.ofReal (W y)).toReal = (∫⁻ (y : Space × Space), ENNReal.ofReal (-(F y * W y))).toReal * (∫⁻ (x : X N), ENNReal.ofReal (P x)).toReal
  rw [integral_eq_lintegral_pos_part_sub_lintegral_neg_part i1, integral_eq_lintegral_pos_part_sub_lintegral_neg_part i2,
    integral_eq_lintegral_of_nonneg_ae (.of_forall P0) iP.1, integral_eq_lintegral_of_nonneg_ae (.of_forall W0) iW.1]
  --> ⊢ ((∫⁻ (a : X N), ENNReal.ofReal (F (l a) * P a)).toReal - (∫⁻ (a : X N), ENNReal.ofReal (-(F (l a) * P a))).toReal) * (∫⁻ (a : Space × Space), ENNReal.ofReal (W a)).toReal = ((∫⁻ (a : Space × Space), ENNReal.ofReal (F a * W a)).toReal - (∫⁻ (a : Space × Space), ENNReal.ofReal (-(F a * W a))).toReal) * (∫⁻ (a : X N), ENNReal.ofReal (P a)).toReal
  linear_combination a - b

/-- The complement of an acute angle. -/
def Ac (φ : ℝ) : Prop := 0 < φ ∧ φ < π / 2

lemma Ac.sin {φ} (h : Ac φ) : 0 < sin φ := sin_pos_of_pos_of_lt_pi h.1 (by linarith [h.1, h.2])
lemma Ac.cos {φ} (h : Ac φ) : 0 < cos φ := cos_pos_of_mem_Ioo ⟨by linarith [h.1, h.2], h.2⟩
lemma Ac.lt {φ} (h : Ac φ) : Real.sin φ < 1 := by nlinarith [h.cos, sin_sq_add_cos_sq φ]

/-- The arm at `a` of the star that is equivalent to the network, as seen from `a, b, c`. -/
def arm (C : Mat N) (a b c : Fin N) : ℝ := C a a - C a b - (C c a - C c b)

section
variable {A C : Mat N} {β : ℝ} (hA : Lap A) (hβ : 0 < β) (sC : ∀ i j, C i j = C j i)
  (hC : ∀ k i, ∑ j, A k j * C j i + β * C k i = if k = i then 1 else 0)
include hA hβ sC hC

lemma voltage (a b k : Fin N) : ∑ j, A k j * (C j a - C j b) + β * (C k a - C k b) = dip a b k := by
  simp only [dip, ← hC, mul_sub, sum_sub_distrib]; /-> ⊢ ∑ x, A k x * C x a - ∑ x, A k x * C x b + (β * C k a - β * C k b) = ∑ j, A k j * C j a + β * C k a - (∑ j, A k j * C j b + β * C k b) -/ ring

lemma arm_pos {a b c : Fin N} (ab : a ≠ b) (ac : a ≠ c) : 0 < arm C a b c ∧ β * (C a a - C a b) ≤ 1 := by
  have : Nonempty (Fin N) := ⟨a⟩
  have e := voltage hA hβ sC hC a b
  --> e : ∀ (k : Fin N), ∑ j, A k j * (C j a - C j b) + β * (C k a - C k b) = dip a b k
  have ea := e a
  --> ea : ∑ j, A a j * (C j a - C j b) + β * (C a a - C a b) = dip a b a
  simp only [dip, if_true, if_neg ab] at ea
  --> ea : ∑ j, A a j * (C j a - C j b) + β * (C a a - C a b) = 1 - 0
  have top (k) (hk : ∀ j, C j a - C j b ≤ C k a - C k b) : a = k := by
    by_contra n
    --> n : ¬a = k  ⊢ False
    have d : dip a b k ≤ 0 := by simp [dip, Ne.symm n]; /-> ⊢ 0 ≤ if k = b then 1 else 0 -/ positivity
    have z : C k a - C k b ≤ 0 := by nlinarith [hA.max (v := fun j => C j a - C j b) hk, e k]
    have t := hA.total (β := β) fun j => C j a - C j b
    --> t : ∑ k, (∑ j, A k j * (C j a - C j b) + β * (C k a - C k b)) = β * ∑ k, (C k a - C k b)
    rw [sum_congr rfl fun k _ => e k, show ∑ k, dip a b k = 0 by simp [dip], zero_eq_mul] at t
    --> t : β = 0 ∨ ∑ k, (C k a - C k b) = 0
    have := (sum_eq_zero_iff_of_nonpos fun j _ => (hk j).trans z).1 (t.resolve_left hβ.ne')
    --> this : ∀ i ∈ univ, C i a - C i b = 0
    simp [this] at ea
  obtain ⟨k, hk⟩ := Finite.exists_max fun j => C j a - C j b
  --> k : Fin N;  hk : ∀ (x : Fin N), C x a - C x b ≤ C k a - C k b
  obtain rfl := top k hk
  --> hk : ∀ (x : Fin N), C x a - C x b ≤ C a a - C a b
  exact ⟨sub_pos.2 (not_le.1 fun h => ac (top c fun j => (hk j).trans h)), by linarith [hA.max (v := fun j => C j a - C j b) hk]⟩

lemma mo_gs {a b c : Fin N} {σ τ φ : ℝ} (hσ : 0 < σ) (hτ : 0 < τ) (hφ : Ac φ) (e1 : arm C a b b = σ ^ 2)
    (e2 : arm C a c c = τ ^ 2) (e3 : arm C a b c = sin φ * σ * τ) :
    mo β (gs A) a b c = fun n i j => Ex β (gs A) * (σ ^ n / σ ^ 2 * gm φ n i j) := by
  funext n i j
  --> n i j : ℕ  ⊢ mo β (gs A) a b c n i j = Ex β (gs A) * (σ ^ n / σ ^ 2 * gm φ n i j)
  have e4 : arm C a c b = sin φ * σ * τ := by rw [← e3]; unfold arm; /-> ⊢ C a a - C a c - (C b a - C b c) = C a a - C a b - (C c a - C c b) -/ linarith [sC a b, sC a c, sC b c]
  have s0 := hφ.cos
  --> s0 : 0 < cos φ
  have t : Tm (gs A) := by simpa using (Mix.base hA zero_le_one).bd.tm
  let V (b) (z : Space) : X N := fun k => (C k a - C k b) • z
  have hV (b z) : act A (V b z) = (fun k => dip a b k • z) - β • V b z := by
    funext k; simp only [act, V, Pi.sub_apply, Pi.smul_apply, smul_smul, ← sum_smul, ← voltage hA hβ sC hC a b k]; /-> k : Fin N  ⊢ (∑ i, A k i * (C i a - C i b)) • z = (∑ j, A k j * (C j a - C j b) + β * (C k a - C k b)) • z - (β * (C k a - C k b)) • z -/ module
  let l (x : X N) := ((σ * cos φ)⁻¹ • (x a - x b), (τ * cos φ)⁻¹ • (x a - x c))
  let d (y : Space × Space) := V b ((σ * cos φ)⁻¹ • (y.1 - sin φ • y.2)) + V c ((τ * cos φ)⁻¹ • (y.2 - sin φ • y.1))
  have ld (y) : l (d y) = y := by
    have v (k) : d y a - d y k = arm C a b k • (σ * cos φ)⁻¹ • (y.1 - sin φ • y.2) + arm C a c k • (τ * cos φ)⁻¹ • (y.2 - sin φ • y.1) := by
      simp only [d, V, arm, Pi.add_apply]; /-> ⊢ (C a a - C a b) • (σ * cos φ)⁻¹ • (y.1 - sin φ • y.2) + (C a a - C a c) • (τ * cos φ)⁻¹ • (y.2 - sin φ • y.1) - ((C k a - C k b) • (σ * cos φ)⁻¹ • (y.1 - sin φ • y.2) + (C k a - C k c) • (τ * cos φ)⁻¹ • (y.2 - sin φ • y.1)) = (C a a - C a b - (C k a - C k b)) • (σ * cos φ)⁻¹ • (y.1 - sin φ • y.2) + (C a a - C a c - (C k a - C k c)) • (τ * cos φ)⁻¹ • (y.2 - sin φ • y.1) -/ module
    simp only [l, v, e1, e2, e3, e4]
    --> ⊢ ((σ * cos φ)⁻¹ • (σ ^ 2 • (σ * cos φ)⁻¹ • (y.1 - sin φ • y.2) + (sin φ * σ * τ) • (τ * cos φ)⁻¹ • (y.2 - sin φ • y.1)), (τ * cos φ)⁻¹ • ((sin φ * σ * τ) • (σ * cos φ)⁻¹ • (y.1 - sin φ • y.2) + τ ^ 2 • (τ * cos φ)⁻¹ • (y.2 - sin φ • y.1))) = y
    refine Prod.ext ?_ ?_ <;> simp only <;> match_scalars <;> field_simp <;> linarith [sin_sq_add_cos_sq φ]
  have q (x y) : dot x (act A (d y)) = ⟪(l x).1, y.1 - sin φ • y.2⟫ + ⟪(l x).2, y.2 - sin φ • y.1⟫ - β * dot x (d y) := by
    simp only [d, l, act_add, hV, dot_add_r, dot_sub_r, dot_smul_r, dot_dip, real_inner_smul_left, inner_smul_right]; /-> ⊢ (σ * cos φ)⁻¹ * ⟪x a - x b, y.1 - sin φ • y.2⟫ - β * dot x (V b ((σ * cos φ)⁻¹ • (y.1 - sin φ • y.2))) + ((τ * cos φ)⁻¹ * ⟪x a - x c, y.2 - sin φ • y.1⟫ - β * dot x (V c ((τ * cos φ)⁻¹ • (y.2 - sin φ • y.1)))) = (σ * cos φ)⁻¹ * ⟪x a - x b, y.1 - sin φ • y.2⟫ + (τ * cos φ)⁻¹ * ⟪x a - x c, y.2 - sin φ • y.1⟫ - β * (dot x (V b ((σ * cos φ)⁻¹ • (y.1 - sin φ • y.2))) + dot x (V c ((τ * cos φ)⁻¹ • (y.2 - sin φ • y.1)))) -/ ring
  have sc (x : X N) : mon n i j (l x).1 (l x).2 * (gs A x * wt β x) =
      (σ * cos φ)⁻¹ ^ n / (σ * cos φ)⁻¹ ^ 2 * (mon n i j (x a - x b) (x a - x c) * gs A x * wt β x) := by
    have u {r : ℝ} (h : 0 < r) (v : Space) : un (r • v) = un v := by
      rw [un, un, norm_smul, smul_smul, norm_of_nonneg h.le]; congr 1; /-> ⊢ (r * ‖v‖)⁻¹ * r = ‖v‖⁻¹ -/ field_simp
    simp only [mon, l]
    --> ⊢ ‖(σ * cos φ)⁻¹ • (x a - x b)‖ ^ n / ‖(σ * cos φ)⁻¹ • (x a - x b)‖ ^ 2 * ((1 - ⟪un ((σ * cos φ)⁻¹ • (x a - x b)), un ((τ * cos φ)⁻¹ • (x a - x c))⟫ ^ 2) ^ i * ⟪un ((σ * cos φ)⁻¹ • (x a - x b)), un ((τ * cos φ)⁻¹ • (x a - x c))⟫ ^ j) * (gs A x * wt β x) = … * (‖x a - x b‖ ^ n / ‖x a - x b‖ ^ 2 * ((1 - ⟪un (x a - x b), un (x a - x c)⟫ ^ 2) ^ i * ⟪un (x a - x b), un (x a - x c)⟫ ^ j) * gs A x * wt β x)
    rw [u (by positivity), u (by positivity), norm_smul, norm_of_nonneg (by positivity), mul_pow, mul_pow, mul_div_mul_comm]; /-> ⊢ … * (‖x a - x b‖ ^ n / ‖x a - x b‖ ^ 2) * … * (gs A x * wt β x) = (σ * cos φ)⁻¹ ^ n / (σ * cos φ)⁻¹ ^ 2 * (‖x a - x b‖ ^ n / ‖x a - x b‖ ^ 2 * ((1 - ⟪un (x a - x b), un (x a - x c)⟫ ^ 2) ^ i * ⟪un (x a - x b), un (x a - x c)⟫ ^ j) * gs A x * wt β x) -/ ring
  have iW := W2_int hφ.sin.le hφ.lt
  --> iW : Integrable (W2 (sin φ)) volume
  have := marginal (P := fun x => gs A x * wt β x) (l := l) (c := d) (by fun_prop) (W2_meas (sin φ)) (mon_meas n i j)
    (by fun_prop) (Continuous.measurable (by fun_prop)) (fun x => (mul_pos (exp_pos _) (wt_pos _ _)).le) (fun _ => (exp_pos _).le) (t.in0 hβ) iW
    (by simp only [sc]; exact Integrable.const_mul (t.mo hβ a b c n i j).1 _) (mon_int hφ.sin.le hφ.lt n i j)
    (fun x y => by
      --> x : X N;  y : Space × Space  ⊢ l (x + d y) = l x + y
      conv_rhs => rw [← ld y]
      --> ⊢ l (x + d y) = l x + l (d y)
      simp only [l, Pi.add_apply, Prod.mk_add_mk]; /-> ⊢ ((σ * cos φ)⁻¹ • (x a + d y a - (x b + d y b)), (τ * cos φ)⁻¹ • (x a + d y a - (x c + d y c))) = ((σ * cos φ)⁻¹ • (x a - x b) + (σ * cos φ)⁻¹ • (d y a - d y b), (τ * cos φ)⁻¹ • (x a - x c) + (τ * cos φ)⁻¹ • (d y a - d y c)) -/ congr 1 <;> module)
    fun x y => by
      --> x : X N;  y : Space × Space
      --> ⊢ gs A x * wt β x * W2 (sin φ) (l x + y) = W2 (sin φ) (l x) * (gs A (x + d y) * wt β (x + d y))
      simp only [gs, wt, W2, ← exp_add, act_add, dot_add_l, dot_add_r, hA.comm (d y) x]
      --> ⊢ rexp (-(1 / 2) * dot x (act A x) + -(β / 2) * dot x x + -(‖(l x + y).1‖ ^ 2 + ‖(l x + y).2‖ ^ 2 - 2 * sin φ * ⟪(l x + y).1, (l x + y).2⟫) / 2) = rexp (-(‖(l x).1‖ ^ 2 + ‖(l x).2‖ ^ 2 - 2 * sin φ * ⟪(l x).1, (l x).2⟫) / 2 + (-(1 / 2) * (dot x (act A x) + dot x (act A (d y)) + (dot x (act A (d y)) + dot (d y) (act A (d y)))) + -(β / 2) * (dot x x + dot (d y) x + (dot x (d y) + dot (d y) (d y)))))
      simp only [q, ld, dot_comm (d y) x, Prod.fst_add, Prod.snd_add,
        ← real_inner_self_eq_norm_sq, inner_add_left, inner_add_right, inner_sub_right, inner_smul_right]
      rw [real_inner_comm (l x).1 y.1, real_inner_comm (l x).2 y.2, real_inner_comm (l x).2 y.1, real_inner_comm y.1 y.2]
      exact congrArg exp (by ring)
  --> this : (∫ (x : X N), mon n i j (l x).1 (l x).2 * (gs A x * wt β x)) * ∫ (y : Space × Space), W2 (sin φ) y = (∫ (y : Space × Space), mon n i j y.1 y.2 * W2 (sin φ) y) * ∫ (x : X N), gs A x * wt β x
  simp only [sc, integral_const_mul, inv_pow, mul_pow] at this
  --> this : ((σ ^ n * cos φ ^ n)⁻¹ / (σ ^ 2 * cos φ ^ 2)⁻¹ * ∫ (a_1 : X N), mon n i j (a_1 a - a_1 b) (a_1 a - a_1 c) * gs A a_1 * wt β a_1) * ∫ (y : Space × Space), W2 (sin φ) y = …
  have p : 0 < ∫ y, W2 (sin φ) y := integral_exp_pos iW
  simp only [mo, gm, Ex]
  --> ⊢ ∫ (x : X N), mon n i j (x a - x b) (x a - x c) * gs A x * wt β x = (∫ (x : X N), gs A x * wt β x) * (σ ^ n / σ ^ 2 * ((cos φ ^ n / cos φ ^ 2 * ∫ (y : Space × Space), mon n i j y.1 y.2 * W2 (sin φ) y) / ∫ (y : Space × Space), W2 (sin φ) y))
  generalize (∫ y, W2 (sin φ) y) = w, (∫ x, gs A x * wt β x) = z, (∫ y : Space × Space, mon n i j y.1 y.2 * W2 (sin φ) y) = u,
    (∫ x : X N, mon n i j (x a - x b) (x a - x c) * gs A x * wt β x) = v at *
  --> w z u v : ℝ;  this : (σ ^ n * cos φ ^ n)⁻¹ / (σ ^ 2 * cos φ ^ 2)⁻¹ * v * w = u * z;  p : 0 < w
  --> ⊢ v = z * (σ ^ n / σ ^ 2 * (cos φ ^ n / cos φ ^ 2 * u / w))
  field_simp at this ⊢; /-> this : σ ^ 2 * cos φ ^ 2 * v * w = σ ^ n * cos φ ^ n * u * z  ⊢ σ ^ 2 * cos φ ^ 2 * v * w = σ ^ n * cos φ ^ n * u * z -/ linarith
end

/-- The two sides that meet at a corner of an acute triangle with circumdiameter `L`. -/
def corner (N : ℕ) (P : Par) (L φ χ ξ : ℝ) : ℝ :=
  (Tv N P fun n i j => (L * cos ξ) ^ n / (L * cos ξ) ^ 2 * gm φ n i j) +
    Tv N P fun n i j => (L * cos χ) ^ n / (L * cos χ) ^ 2 * gm φ n i j

def TriBound (N : ℕ) (P : Par) : Prop := ∀ L φ χ ξ : ℝ, 0 < L → Ac φ → Ac χ → Ac ξ → φ + χ + ξ = π / 2 →
  P.β * (L * cos φ) ^ 2 ≤ 2 → P.β * (L * cos χ) ^ 2 ≤ 2 → P.β * (L * cos ξ) ^ 2 ≤ 2 →
  0 ≤ corner N P L φ χ ξ + corner N P L χ ξ φ + corner N P L ξ φ χ

lemma acute {p q r : ℝ} (hp : 0 < p) (hq : 0 < q) (hr : 0 < r) : ∃ L φ χ ξ, 0 < L ∧ Ac φ ∧ Ac χ ∧ Ac ξ ∧ φ + χ + ξ = π / 2 ∧
    p = L ^ 2 * sin φ * cos χ * cos ξ ∧ q = L ^ 2 * sin χ * cos ξ * cos φ ∧ r = L ^ 2 * sin ξ * cos φ * cos χ := by
  obtain ⟨D, d0, d⟩ : ∃ D > 0, D ^ 2 = p * q + q * r + r * p := ⟨_, by positivity, sq_sqrt (by positivity)⟩
  have a {p} (h : 0 < p) : Ac (arctan (p / D)) := ⟨arctan_pos.2 (by positivity), arctan_lt_pi_div_two _⟩
  have s (t) : sin (arctan t) = t * cos (arctan t) := by rw [sin_arctan, cos_arctan]; /-> ⊢ t / √(1 + t ^ 2) = t * (1 / √(1 + t ^ 2)) -/ ring
  have c1 := (a hp).cos; have c2 := (a hq).cos; have c3 := (a hr).cos
  --> c1 : 0 < cos (arctan (p / D));  c2 : 0 < cos (arctan (q / D));  c3 : 0 < cos (arctan (r / D))
  refine ⟨√(D / (cos (arctan (p / D)) * cos (arctan (q / D)) * cos (arctan (r / D)))), _, _, _, by positivity, a hp, a hq, a hr, ?_, ?_⟩
  --> ⊢ arctan (p / D) + arctan (q / D) + arctan (r / D) = π / 2
  · have e : 1 - p / D * (q / D) = (p + q) * r / D ^ 2 := by field_simp; /-> ⊢ D ^ 2 - p * q = (p + q) * r -/ linarith
    rw [arctan_add (sub_pos.1 (by rw [e]; positivity)), e, ← eq_sub_iff_add_eq, ← arctan_inv_of_pos (by positivity)]
    --> ⊢ arctan ((p / D + q / D) / ((p + q) * r / D ^ 2)) = arctan (r / D)⁻¹
    congr 1; /-> ⊢ (p / D + q / D) / ((p + q) * r / D ^ 2) = (r / D)⁻¹ -/ field_simp
  · rw [sq_sqrt (by positivity), s, s, s]; refine ⟨?_, ?_, ?_⟩ <;> field_simp

def six (β : ℝ) (P : Par) (ρ : X N → ℝ) (a b c : Fin N) : ℝ :=
  Tv N P (mo β ρ a b c) + Tv N P (mo β ρ a c b) + (Tv N P (mo β ρ b c a) + Tv N P (mo β ρ b a c)) +
    (Tv N P (mo β ρ c a b) + Tv N P (mo β ρ c b a))

lemma Tv_mul (P : Par) (c : ℝ) (m : ℕ → ℕ → ℕ → ℝ) : Tv N P (fun n i j => c * m n i j) = c * Tv N P m := by
  simp only [Tv, pol]; ring

lemma six_gs {P : Par} (H : TriBound N P) (hβ : (0 : ℝ) < P.β) {A : Mat N} (hA : Lap A) {a b c : Fin N}
    (ab : a ≠ b) (bc : b ≠ c) (ca : c ≠ a) : 0 ≤ six P.β P (gs A) a b c := by
  obtain ⟨C, -, sC, hC⟩ := hA.inv hβ
  --> C : Mat N;  sC : ∀ (i j : Fin N), C i j = C j i
  --> hC : ∀ (k i : Fin N), ∑ j, A k j * C j i + ↑P.β * C k i = if k = i then 1 else 0
  have ap := @arm_pos _ _ _ _ hA hβ sC hC
  --> ap : ∀ {a b c : Fin N}, a ≠ b → a ≠ c → 0 < arm C a b c ∧ ↑P.β * (C a a - C a b) ≤ 1
  obtain ⟨L, φ, χ, ξ, L0, hφ, hχ, hξ, s, e1, e2, e3⟩ := acute (ap ab ca.symm).1 (ap bc ab.symm).1 (ap ca bc.symm).1
  --> L φ χ ξ : ℝ;  L0 : 0 < L;  hφ : Ac φ;  hχ : Ac χ;  hξ : Ac ξ;  s : φ + χ + ξ = π / 2
  --> e1 : arm C a b c = L ^ 2 * sin φ * cos χ * cos ξ;  e2 : arm C b c a = L ^ 2 * sin χ * cos ξ * cos φ
  --> e3 : arm C c a b = L ^ 2 * sin ξ * cos φ * cos χ
  have k {a b c φ χ ξ} (ab : a ≠ b) (hφ : Ac φ) (hχ : Ac χ) (hξ : Ac ξ) (s : φ + χ + ξ = π / 2)
      (e1 : arm C a b c = L ^ 2 * sin φ * cos χ * cos ξ) (e2 : arm C b c a = L ^ 2 * sin χ * cos ξ * cos φ)
      (e3 : arm C c a b = L ^ 2 * sin ξ * cos φ * cos χ) : P.β * (L * cos ξ) ^ 2 ≤ 2 ∧
      Tv N P (mo P.β (gs A) a b c) + Tv N P (mo P.β (gs A) a c b) = Ex P.β (gs A) * corner N P L φ χ ξ := by
    have u : cos ξ = sin (φ + χ) := by rw [← sin_pi_div_two_sub]; congr 1; /-> ⊢ π / 2 - ξ = φ + χ -/ linarith
    have v : cos χ = sin (φ + ξ) := by rw [← sin_pi_div_two_sub]; congr 1; /-> ⊢ π / 2 - χ = φ + ξ -/ linarith
    rw [sin_add] at u v
    --> u : cos ξ = sin φ * cos χ + cos φ * sin χ;  v : cos χ = sin φ * cos ξ + cos φ * sin ξ
    have r1 : arm C a b b = (L * cos ξ) ^ 2 := by
      unfold arm at *; linear_combination e1 + e2 - L ^ 2 * cos ξ * u + sC a b + sC b c + sC c a
    have r2 : arm C a c c = (L * cos χ) ^ 2 := by
      unfold arm at *; linear_combination e1 + e3 - L ^ 2 * cos χ * v + sC a b + sC b c + sC c a
    constructor
    --> ⊢ ↑P.β * (L * cos ξ) ^ 2 ≤ 2
    · unfold arm at r1
      --> r1 : C a a - C a b - (C b a - C b b) = (L * cos ξ) ^ 2
      linear_combination (ap ab ab).2 + (ap ab.symm ab.symm).2 - P.β * r1
    --> ⊢ Tv N P (mo (↑P.β) (gs A) a b c) + Tv N P (mo (↑P.β) (gs A) a c b) = Ex (↑P.β) (gs A) * corner N P L φ χ ξ
    rw [mo_gs hA hβ sC hC (mul_pos L0 hξ.cos) (mul_pos L0 hχ.cos) hφ r1 r2 (by linarith),
      mo_gs hA hβ sC hC (mul_pos L0 hχ.cos) (mul_pos L0 hξ.cos) hφ r2 r1 (by unfold arm at *; linarith [sC a b, sC b c, sC c a]),
      Tv_mul, Tv_mul, ← mul_add]; /-> ⊢ Ex (↑P.β) (gs A) * ((Tv N P fun n i j => (L * cos ξ) ^ n / (L * cos ξ) ^ 2 * gm φ n i j) + Tv N P fun n i j => (L * cos χ) ^ n / (L * cos χ) ^ 2 * gm φ n i j) = … -/ rfl
  have k1 := k ab hφ hχ hξ s e1 e2 e3
  --> k1 : ↑P.β * (L * cos ξ) ^ 2 ≤ 2 ∧ Tv N P (mo (↑P.β) (gs A) a b c) + Tv N P (mo (↑P.β) (gs A) a c b) = Ex (↑P.β) (gs A) * corner N P L φ χ ξ
  have k2 := k bc hχ hξ hφ (by linarith) e2 e3 e1
  --> k2 : ↑P.β * (L * cos φ) ^ 2 ≤ 2 ∧ Tv N P (mo (↑P.β) (gs A) b c a) + Tv N P (mo (↑P.β) (gs A) b a c) = Ex (↑P.β) (gs A) * corner N P L χ ξ φ
  have k3 := k ca hξ hφ hχ (by linarith) e3 e1 e2
  --> k3 : ↑P.β * (L * cos χ) ^ 2 ≤ 2 ∧ Tv N P (mo (↑P.β) (gs A) c a b) + Tv N P (mo (↑P.β) (gs A) c b a) = Ex (↑P.β) (gs A) * corner N P L ξ φ χ
  rw [six, k1.2, k2.2, k3.2, ← mul_add, ← mul_add]
  --> ⊢ 0 ≤ Ex (↑P.β) (gs A) * (corner N P L φ χ ξ + corner N P L χ ξ φ + corner N P L ξ φ χ)
  exact mul_nonneg (Ex_nonneg fun _ => (exp_pos _).le) (H _ _ _ _ L0 hφ hχ hξ s k2.1 k3.1 k1.1)

theorem of_triangle {P : Par} (hp : PolBound) (H : TriBound N P) (hN : 3 ≤ N) (hβ : (0 : ℝ) < P.β)
    (hν : 0 ≤ (P.ν : ℝ) * (1 - P.ν)) : ConeBound N P.β P.E := by
  intro ψ G hψ hG
  --> ψ : X N → ℝ;  G : X N → X N;  hψ : Cone ψ;  hG : IsGrad ψ G
  --> ⊢ ∃ r ≥ 0, HasE (↑P.β) (fun x => dot (G x) (G x) - ψ x * ψ x * (pot x + ↑P.β ^ 2 / 2 * dot x x - 3 * ↑N * ↑P.β / 2 + 2 * ↑P.E)) r
  have c := hψ.mul hψ
  --> c : Cone fun x => ψ x * ψ x
  let e := Fin.castLE hN
  have ie : e.Injective := Fin.castLE_injective hN
  have sym {a b c : Fin N} (ab : a ≠ b) (ac : a ≠ c) (bc : b ≠ c) :
      mo P.β (fun x => ψ x * ψ x) a b c = mo P.β (fun x => ψ x * ψ x) (e 0) (e 1) (e 2) := by
    obtain ⟨σ, h⟩ := Equiv.Perm.exists_extending_pair e ![a, b, c] ie (List.nodup_ofFn.1 (by simp [*]))
    --> σ : Equiv.Perm (Fin N);  h : ∀ (a_1 : Fin 3), σ (e a_1) = ![a, b, c] a_1
    funext n i j
    --> n i j : ℕ
    --> ⊢ mo (↑P.β) (fun x => ψ x * ψ x) a b c n i j = mo (↑P.β) (fun x => ψ x * ψ x) (e 0) (e 1) (e 2) n i j
    refine .trans ?_ (integral_perm σ _)
    --> ⊢ … = ∫ (x : X N), (fun x => mon n i j (x (e 0) - x (e 1)) (x (e 0) - x (e 2)) * (fun x => ψ x * ψ x) x) (x ∘ ⇑σ) * wt (↑P.β) (x ∘ ⇑σ)
    simp only [hψ.2 _ _, wt_perm, Function.comp_apply, h]; /-> ⊢ … = ∫ (x : X N), mon n i j (x (![a, b, c] 0) - x (![a, b, c] 1)) (x (![a, b, c] 0) - x (![a, b, c] 2)) * (ψ x * ψ x) * wt (↑P.β) x -/ rfl
  refine energy hβ hψ hG (m := mo P.β (fun x => ψ x * ψ x) (e 0) (e 1) (e 2))
    (fun ab ac bc n i j => sym ab ac bc ▸ c.1.bd.tm.mo hβ _ _ _ n i j) hp P hν hN rfl ?_
  --> ⊢ 0 ≤ Tv N P (mo (↑P.β) (fun x => ψ x * ψ x) (e 0) (e 1) (e 2))
  have ab : e 0 ≠ e 1 := ie.ne (by decide)
  have bc : e 1 ≠ e 2 := ie.ne (by decide)
  have ca : e 2 ≠ e 0 := ie.ne (by decide)
  have k {ρ} (h : Mix ρ) : 0 ≤ six P.β P ρ (e 0) (e 1) (e 2) := by
    induction h with
    | @base A c hA c0 =>
      --> A : Mat N;  c : ℝ;  hA : Lap A;  c0 : 0 ≤ c
      --> ⊢ 0 ≤ six (↑P.β) P (fun x => c * gs A x) (e 0) (e 1) (e 2)
      have q (a b d) : mo P.β (fun x => c * gs A x) a b d = fun n i j => c * mo P.β (gs A) a b d n i j := by
        funext n i j; simp only [mo, Ex, ← integral_const_mul]; congr 1; funext x; /-> n i j : ℕ;  x : X N  ⊢ mon n i j (x a - x b) (x a - x d) * (c * gs A x) * wt (↑P.β) x = c * (mon n i j (x a - x b) (x a - x d) * gs A x * wt (↑P.β) x) -/ ring
      simp only [six, q, Tv_mul, ← mul_add]
      --> ⊢ 0 ≤ c * (Tv N P (mo (↑P.β) (gs A) (e 0) (e 1) (e 2)) + Tv N P (mo (↑P.β) (gs A) (e 0) (e 2) (e 1)) + (Tv N P (mo (↑P.β) (gs A) (e 1) (e 2) (e 0)) + Tv N P (mo (↑P.β) (gs A) (e 1) (e 0) (e 2))) + (Tv N P (mo (↑P.β) (gs A) (e 2) (e 0) (e 1)) + Tv N P (mo (↑P.β) (gs A) (e 2) (e 1) (e 0))))
      exact mul_nonneg c0 (six_gs H hβ hA ab bc ca)
    | @add f g hf hg u v =>
      --> f g : X N → ℝ;  hf : Mix f;  hg : Mix g;  u : 0 ≤ six (↑P.β) P f (e 0) (e 1) (e 2)
      --> v : 0 ≤ six (↑P.β) P g (e 0) (e 1) (e 2)  ⊢ 0 ≤ six (↑P.β) P (fun x => f x + g x) (e 0) (e 1) (e 2)
      have q (a b d) : Tv N P (mo P.β (fun x => f x + g x) a b d) = Tv N P (mo P.β f a b d) + Tv N P (mo P.β g a b d) := by
        have w (n i j) : mo P.β (fun x => f x + g x) a b d n i j = _ :=
          (((hf.bd.tm.mo hβ a b d n i j).add (hg.bd.tm.mo hβ a b d n i j)).congr (fun _ _ => (mul_add _ _ _).symm) rfl).2
        --> w : ∀ (n i j : ℕ), mo (↑P.β) (fun x => f x + g x) a b d n i j = mo (↑P.β) f a b d n i j + mo (↑P.β) g a b d n i j
        simp only [Tv, pol, w]; ring
      simp only [six, q] at *; linarith
  have := k c.1
  --> this : 0 ≤ six (↑P.β) P (fun x => ψ x * ψ x) (e 0) (e 1) (e 2)
  rw [six, sym ca.symm ab bc.symm, sym bc ab.symm ca, sym ab.symm bc ca.symm, sym ca bc.symm ab, sym bc.symm ca ab.symm] at this
  --> this : 0 ≤ Tv N P (mo (↑P.β) (fun x => ψ x * ψ x) (e 0) (e 1) (e 2)) + Tv N P (mo (↑P.β) (fun x => ψ x * ψ x) (e 0) (e 1) (e 2)) + (Tv N P (mo (↑P.β) (fun x => ψ x * ψ x) (e 0) (e 1) (e 2)) + Tv N P (mo (↑P.β) (fun x => ψ x * ψ x) (e 0) (e 1) (e 2))) + (Tv N P (mo (↑P.β) (fun x => ψ x * ψ x) (e 0) (e 1) (e 2)) + Tv N P (mo (↑P.β) (fun x => ψ x * ψ x) (e 0) (e 1) (e 2)))
  linarith

/-! ## 7. The Gaussian means in closed form -/

def cg (m : ℕ) : ℝ := ∫ t in Set.Ioi (0 : ℝ), t ^ m * exp (-(1 / 2) * t ^ 2)

/-- The mean of `1 / r` for a standard Gaussian vector. -/
def kk : ℝ := √(2 / π)
lemma kk_pos : 0 < kk := by unfold kk; positivity

lemma cg_eq (m : ℕ) : cg m = (1 / 2) ^ (-(m + 1 : ℝ) / 2) * (1 / 2) * Gamma ((m + 1) / 2) := by
  rw [← integral_rpow_mul_exp_neg_mul_rpow two_pos (by linarith [m.cast_nonneg (α := ℝ)]) (by norm_num)]; /-> ⊢ cg m = ∫ (x : ℝ) in Set.Ioi 0, x ^ ↑m * rexp (-(1 / 2) * x ^ 2) -/ simp [cg]
lemma cg_pos (m) : 0 < cg m := by rw [cg_eq]; /-> ⊢ 0 < (1 / 2) ^ (-(↑m + 1) / 2) * (1 / 2) * Gamma ((↑m + 1) / 2) -/ positivity
lemma cg_zero : cg 0 = kk⁻¹ := by
  simp only [cg, pow_zero, one_mul, integral_gaussian_Ioi, kk, ← sqrt_inv]
  --> ⊢ √(π / (1 / 2)) / 2 = √(2 / π)⁻¹
  rw [eq_comm, sqrt_eq_iff_eq_sq (by positivity) (by positivity), div_pow, sq_sqrt (by positivity), inv_div]; /-> ⊢ π / 2 = π / (1 / 2) / 2 ^ 2 -/ ring
lemma cg_one : cg 1 = 1 := by rw [cg_eq]; /-> ⊢ (1 / 2) ^ (-(↑1 + 1) / 2) * (1 / 2) * Gamma ((↑1 + 1) / 2) = 1 -/ norm_num
lemma cg_step (m : ℕ) : cg (m + 2) = (m + 1) * cg m := by
  rw [cg_eq, cg_eq, neg_div, show (((m + 2 : ℕ) : ℝ) + 1) / 2 = (m + 1) / 2 + 1 by push_cast; /-> ⊢ (↑m + 2 + 1) / 2 = (↑m + 1) / 2 + 1 -/ ring,
    Gamma_add_one (by positivity), neg_add, rpow_add (by norm_num), rpow_neg_one, neg_div]; /-> ⊢ (1 / 2) ^ (-((↑m + 1) / 2)) * (1 / 2)⁻¹ * (1 / 2) * ((↑m + 1) / 2 * Gamma ((↑m + 1) / 2)) = (↑m + 1) * ((1 / 2) ^ (-((↑m + 1) / 2)) * (1 / 2) * Gamma ((↑m + 1) / 2)) -/ ring

lemma cg_scale (m : ℕ) {r : ℝ} (h : 0 < r) : ∫ t in Set.Ioi (0 : ℝ), t ^ m * exp (-(r ^ 2 / 2) * t ^ 2) = cg m / r ^ (m + 1) := by
  have := integral_comp_mul_left_Ioi (fun t => t ^ m * exp (-(1 / 2) * t ^ 2) / r ^ m) 0 h
  --> this : ∫ (x : ℝ) in Set.Ioi 0, (r * x) ^ m * rexp (-(1 / 2) * (r * x) ^ 2) / r ^ m = r⁻¹ • ∫ (x : ℝ) in Set.Ioi (r * 0), x ^ m * rexp (-(1 / 2) * x ^ 2) / r ^ m
  refine .trans ?_ (this.trans (by rw [mul_zero, integral_div, smul_eq_mul, cg]; /-> ⊢ r⁻¹ * ((∫ (a : ℝ) in Set.Ioi 0, a ^ m * rexp (-(1 / 2) * a ^ 2)) / r ^ m) = (∫ (t : ℝ) in Set.Ioi 0, t ^ m * rexp (-(1 / 2) * t ^ 2)) / r ^ (m + 1) -/ ring))
  --> ⊢ … = ∫ (x : ℝ) in Set.Ioi 0, (r * x) ^ m * rexp (-(1 / 2) * (r * x) ^ 2) / r ^ m
  congr 1; funext t; rw [mul_pow]; /-> t : ℝ  ⊢ t ^ m * rexp (-(r ^ 2 / 2) * t ^ 2) = r ^ m * t ^ m * rexp (-(1 / 2) * (r * t) ^ 2) / r ^ m -/ field_simp

lemma radial (n : ℕ) {r : ℝ} (h : 0 < r) :
    ∫ y : Space, ‖y‖ ^ n / ‖y‖ ^ 2 * exp (-(r ^ 2 / 2) * ‖y‖ ^ 2) = 4 * π * (cg n / r ^ (n + 1)) := by
  rw [integral_fun_norm_addHaar volume fun t => t ^ n / t ^ 2 * exp (-(r ^ 2 / 2) * t ^ 2),
    setIntegral_congr_fun (g := fun t => t ^ n * exp (-(r ^ 2 / 2) * t ^ 2)) measurableSet_Ioi
      fun t (h : 0 < t) => by simp; field_simp, cg_scale n h]
  --> ⊢ Module.finrank ℝ Space • volume.real (Metric.ball 0 1) • (cg n / r ^ (n + 1)) = 4 * π * (cg n / r ^ (n + 1))
  simp [Measure.real, ENNReal.toReal_ofReal (show 0 ≤ π * 4 / 3 by positivity)]; /-> ⊢ 3 * (π * 4 / 3 * (cg n / r ^ (n + 1))) = 4 * π * (cg n / r ^ (n + 1)) -/ ring

lemma transverse {e : Space} (he : ‖e‖ = 1) {a : ℝ} (ha : 0 < a) (μ : ℝ) {i j : ℕ} (hi : i ≤ 2) (hj : j ≤ 1) :
    ∫ x : Space, (‖x‖ ^ 2 - ⟪e, x⟫ ^ 2) ^ i * ⟪e, x⟫ ^ j * exp (-(a ^ 2 / 2) * ‖x - μ • e‖ ^ 2) =
      2 ^ i * i.factorial * μ ^ j * (2 * cg 0) ^ 3 / a ^ (2 * i + 3) := by
  obtain ⟨R, rfl⟩ : ∃ R : Space ≃ₗᵢ[ℝ] Space, R (EuclideanSpace.single 0 1) = e := ⟨_, Submodule.reflection_sub (by simp [he])⟩
  --> ⊢ ∫ (x : Space), (‖x‖ ^ 2 - ⟪R (EuclideanSpace.single 0 1), x⟫ ^ 2) ^ i * ⟪R (EuclideanSpace.single 0 1), x⟫ ^ j * rexp (-(a ^ 2 / 2) * ‖x - μ • R (EuclideanSpace.single 0 1)‖ ^ 2) = …
  let g (m : ℕ) (t : ℝ) := t ^ m * exp (-(a ^ 2 / 2) * t ^ 2)
  have ig (m) : Integrable (g m) := by
    simpa [g] using integrable_rpow_mul_exp_neg_mul_sq (b := a ^ 2 / 2) (by positivity) (s := m) (by linarith [m.cast_nonneg (α := ℝ)])
  have ev (m) : ∫ t, g (2 * m) t = 2 * (cg (2 * m) / a ^ (2 * m + 1)) := by
    rw [← cg_scale _ ha, ← integral_comp_abs]; /-> ⊢ ∫ (t : ℝ), g (2 * m) t = ∫ (x : ℝ), |x| ^ (2 * m) * rexp (-(a ^ 2 / 2) * |x| ^ 2) -/ simp only [g, pow_mul, sq_abs]
  have od : ∫ t, g 1 t = 0 := by
    have := integral_neg_eq_self (g 1) volume
    --> this : ∫ (x : ℝ), g 1 (-x) = ∫ (x : ℝ), g 1 x
    simp only [show ∀ t, g 1 (-t) = -g 1 t by simp [g], integral_neg] at this; /-> this : -∫ (a : ℝ), g 1 a = ∫ (a : ℝ), g 1 a -/ linarith
  let f (k : ℕ) : Fin 3 → ℝ → ℝ := ![fun t => j * g 1 t + μ ^ j * g (2 * 0) t, g (2 * k), fun t => i.choose k * g (2 * (i - k)) t]
  rw [← integral_add_right_eq_self _ (μ • R (EuclideanSpace.single 0 1)),
    ← R.measurePreserving.integral_comp R.toHomeomorph.measurableEmbedding,
    ← (PiLp.volume_preserving_toLp (Fin 3)).integral_comp (MeasurableEquiv.toLp 2 _).measurableEmbedding]
  --> ⊢ ∫ (x : Fin 3 → ℝ), (‖R (WithLp.toLp 2 x) + μ • R (EuclideanSpace.single 0 1)‖ ^ 2 - ⟪R (EuclideanSpace.single 0 1), R (WithLp.toLp 2 x) + μ • R (EuclideanSpace.single 0 1)⟫ ^ 2) ^ i * ⟪R (EuclideanSpace.single 0 1), R (WithLp.toLp 2 x) + μ • R (EuclideanSpace.single 0 1)⟫ ^ j * rexp (-(a ^ 2 / 2) * ‖R (WithLp.toLp 2 x) + μ • R (EuclideanSpace.single 0 1) - μ • R (EuclideanSpace.single 0 1)‖ ^ 2) ∂volume = …
  trans ∫ v : Fin 3 → ℝ, ∑ k ∈ range (i + 1), ∏ c, f k c (v c)
  --> ⊢ … = ∫ (v : Fin 3 → ℝ), ∑ k ∈ range (i + 1), ∏ c, f k c (v c)
  · congr 1; funext v
    --> v : Fin 3 → ℝ
    --> ⊢ (‖R (WithLp.toLp 2 v) + μ • R (EuclideanSpace.single 0 1)‖ ^ 2 - ⟪R (EuclideanSpace.single 0 1), R (WithLp.toLp 2 v) + μ • R (EuclideanSpace.single 0 1)⟫ ^ 2) ^ i * ⟪R (EuclideanSpace.single 0 1), R (WithLp.toLp 2 v) + μ • R (EuclideanSpace.single 0 1)⟫ ^ j * rexp (-(a ^ 2 / 2) * ‖R (WithLp.toLp 2 v) + μ • R (EuclideanSpace.single 0 1) - μ • R (EuclideanSpace.single 0 1)‖ ^ 2) = …
    rw [add_sub_cancel_right, ← R.map_smul, ← R.map_add, R.inner_map_map, R.norm_map, R.norm_map, inner_e]
    --> ⊢ (‖WithLp.toLp 2 v + μ • EuclideanSpace.single 0 1‖ ^ 2 - (WithLp.toLp 2 v + μ • EuclideanSpace.single 0 1).ofLp 0 ^ 2) ^ i * (WithLp.toLp 2 v + μ • EuclideanSpace.single 0 1).ofLp 0 ^ j * rexp (-(a ^ 2 / 2) * ‖WithLp.toLp 2 v‖ ^ 2) = …
    simp only [f, EuclideanSpace.norm_sq_eq, Fin.sum_univ_three, Fin.prod_univ_three, mul_add, exp_add]
    interval_cases i <;> interval_cases j <;> simp [g, sum_range_succ] <;> ring
  --> ⊢ ∫ (v : Fin 3 → ℝ), ∑ k ∈ range (i + 1), ∏ c, f k c (v c) = …
  rw [integral_finsetSum _ fun k _ => Integrable.fintype_prod fun c => by
    --> k : ℕ;  x✝ : k ∈ range (i + 1);  c : Fin 3  ⊢ Integrable (f k c) volume
    fin_cases c; /-> ⊢ Integrable (f k ((fun i => i) ⟨0, ⋯⟩)) volume -/ exacts [((ig _).const_mul _).add ((ig _).const_mul _), ig _, (ig _).const_mul _]]
  --> ⊢ ∑ i ∈ range (i + 1), ∫ (a : Fin 3 → ℝ), ∏ c, f i c (a c) = …
  simp only [integral_fintype_prod_volume_eq_prod]
  --> ⊢ ∑ x ∈ range (i + 1), ∏ i, ∫ (x_1 : ℝ), f x i x_1 = …
  simp only [Fin.prod_univ_three, f, Matrix.cons_val, integral_add ((ig _).const_mul _) ((ig _).const_mul _), integral_const_mul, ev, od]
  --> ⊢ ∑ x ∈ range (i + 1), (↑j * 0 + μ ^ j * (2 * (cg (2 * 0) / a ^ (2 * 0 + 1)))) * (2 * (cg (2 * x) / a ^ (2 * x + 1))) * (↑(i.choose x) * (2 * (cg (2 * (i - x)) / a ^ (2 * (i - x) + 1)))) = …
  interval_cases i <;> simp [sum_range_succ, cg_step] <;> ring

lemma tilted {ρ a b : ℝ} (ρ0 : 0 ≤ ρ) (ρ1 : ρ < 1) (a1 : 1 < a ∨ a = 1) (b0 : 0 < b) (eb : b ^ 2 = a ^ 2 - ρ ^ 2)
    (n : ℕ) {i j : ℕ} (hi : i ≤ 2) (hj : j ≤ 1) {F : Space × Space → ℝ} (iF : Integrable F)
    (eF : ∀ y, F y = mon n i j y.1 y.2 * W2 ρ y * ‖y.2‖ ^ (2 * i + j) * exp (-(‖y.2‖ ^ 2 / 2) * (a ^ 2 - 1))) :
    ∫ y, F y = 2 ^ i * i.factorial * (ρ / a ^ 2) ^ j * (2 * cg 0) ^ 3 / a ^ (2 * i + 3) *
      (4 * π * (cg (n + j) / (b / a) ^ (n + j + 1))) := by
  have a0 : 0 < a := by grind
  rw [← radial _ (div_pos b0 a0), ← integral_const_mul, Measure.volume_eq_prod, integral_prod _ iF]
  --> ⊢ ∫ (x : Space) (y : Space), F (x, y) = ∫ (a_1 : Space), … * (‖a_1‖ ^ (n + j) / ‖a_1‖ ^ 2 * rexp (-((b / a) ^ 2 / 2) * ‖a_1‖ ^ 2))
  refine integral_congr_ae ((volume.ae_ne (0 : Space)).mono fun y hy => ?_)
  --> y : Space;  hy : y ≠ 0  ⊢ (fun x => ∫ (y : Space), F (x, y)) y = (fun a_1 => …) y
  have y0 := norm_pos_iff.2 hy
  --> y0 : 0 < ‖y‖
  trans ‖y‖ ^ n / ‖y‖ ^ 2 * exp (-((b / a) ^ 2 / 2) * ‖y‖ ^ 2) *
    (2 ^ i * i.factorial * (ρ / a ^ 2 * ‖y‖) ^ j * (2 * cg 0) ^ 3 / a ^ (2 * i + 3))
  swap; /-> ⊢ ‖y‖ ^ n / ‖y‖ ^ 2 * rexp (-((b / a) ^ 2 / 2) * ‖y‖ ^ 2) * (2 ^ i * ↑i.factorial * (ρ / a ^ 2 * ‖y‖) ^ j * (2 * cg 0) ^ 3 / a ^ (2 * i + 3)) = … -/ · ring
  --> ⊢ … = ‖y‖ ^ n / ‖y‖ ^ 2 * rexp (-((b / a) ^ 2 / 2) * ‖y‖ ^ 2) * (2 ^ i * ↑i.factorial * (ρ / a ^ 2 * ‖y‖) ^ j * (2 * cg 0) ^ 3 / a ^ (2 * i + 3))
  rw [← transverse (e := un y) (norm_smul_inv_norm hy) a0 _ hi hj, ← integral_const_mul]
  --> ⊢ … = ∫ (a_1 : Space), … * ((‖a_1‖ ^ 2 - ⟪un y, a_1⟫ ^ 2) ^ i * ⟪un y, a_1⟫ ^ j * rexp (-(a ^ 2 / 2) * ‖a_1 - (ρ / a ^ 2 * ‖y‖) • un y‖ ^ 2))
  refine integral_congr_ae ((volume.ae_ne (0 : Space)).mono fun x hx => ?_)
  --> x : Space;  hx : x ≠ 0  ⊢ (fun y_1 => F (y, y_1)) x = (fun a_1 => …) x
  have x0 := norm_pos_iff.2 hx
  --> x0 : 0 < ‖x‖
  have c : ⟪un y, x⟫ = ‖x‖ * ⟪un y, un x⟫ := by rw [un.eq_1 x, inner_smul_right]; /-> ⊢ ⟪un y, x⟫ = ‖x‖ * (‖x‖⁻¹ * ⟪un y, x⟫) -/ field_simp
  have e : W2 ρ (y, x) * exp (-(‖x‖ ^ 2 / 2) * (a ^ 2 - 1)) =
      exp (-((b / a) ^ 2 / 2) * ‖y‖ ^ 2) * exp (-(a ^ 2 / 2) * ‖x - (ρ / a ^ 2 * ‖y‖) • un y‖ ^ 2) := by
    simp only [W2, ← exp_add, un, smul_smul, norm_sub_sq_real, norm_smul, inner_smul_right, mul_pow, norm_eq_abs, sq_abs, div_pow,
      eb, real_inner_comm x]
    --> ⊢ rexp (-(‖y‖ ^ 2 + ‖x‖ ^ 2 - 2 * ρ * ⟪x, y⟫) / 2 + -(‖x‖ ^ 2 / 2) * (a ^ 2 - 1)) = rexp (-((a ^ 2 - ρ ^ 2) / a ^ 2 / 2) * ‖y‖ ^ 2 + -(a ^ 2 / 2) * (‖x‖ ^ 2 - 2 * (ρ / a ^ 2 * ‖y‖ * ‖y‖⁻¹ * ⟪x, y⟫) + ρ ^ 2 / (a ^ 2) ^ 2 * ‖y‖ ^ 2 * ‖y‖⁻¹ ^ 2 * ‖y‖ ^ 2))
    congr 1; field_simp; /-> ⊢ a ^ 2 * (… + -(‖x‖ ^ 2 * (a ^ 2 - 1))) = -(‖y‖ ^ 2 * (a ^ 2 - ρ ^ 2)) + -(a ^ 2 * (‖x‖ ^ 2 * a ^ 2 - 2 * ρ * ⟪x, y⟫) + ‖y‖ ^ 2 * ρ ^ 2) -/ ring
  simp only [eF, mon, c]
  --> ⊢ ‖y‖ ^ n / ‖y‖ ^ 2 * ((1 - ⟪un y, un x⟫ ^ 2) ^ i * ⟪un y, un x⟫ ^ j) * W2 ρ (y, x) * ‖x‖ ^ (2 * i + j) * rexp (-(‖x‖ ^ 2 / 2) * (a ^ 2 - 1)) = … * ((‖x‖ ^ 2 - (‖x‖ * ⟪un y, un x⟫) ^ 2) ^ i * (‖x‖ * ⟪un y, un x⟫) ^ j * rexp (-(a ^ 2 / 2) * ‖x - (ρ / a ^ 2 * ‖y‖) • un y‖ ^ 2))
  rw [show ‖x‖ ^ 2 - (‖x‖ * ⟪un y, un x⟫) ^ 2 = ‖x‖ ^ 2 * (1 - ⟪un y, un x⟫ ^ 2) by ring, mul_pow]
  --> ⊢ … = … * ((‖x‖ ^ 2) ^ i * (1 - ⟪un y, un x⟫ ^ 2) ^ i * (‖x‖ * ⟪un y, un x⟫) ^ j * …)
  linear_combination ‖y‖ ^ n / ‖y‖ ^ 2 * (1 - ⟪un y, un x⟫ ^ 2) ^ i * ⟪un y, un x⟫ ^ j * ‖x‖ ^ (2 * i + j) * e

lemma subst {f h U U' : ℝ → ℝ} {l : ℝ} (mf : Measurable f) (cf : ∀ u ∈ Set.Icc (0 : ℝ) 1, ContinuousAt f u)
    (dU : ∀ t, HasDerivAt U (U' t) t) (rU : ∀ t ≥ 0, U t ∈ Set.Icc (0 : ℝ) 1) (lU : Tendsto U atTop (𝓝 l))
    (e : ∀ t, f (U t) * U' t = h t) (p : ∀ t > 0, 0 ≤ h t) : ∫ t in Set.Ioi 0, h t = ∫ u in U 0..l, f u := by
  have d (u) (hu : u ∈ Set.Icc (0 : ℝ) 1) := intervalIntegral.integral_hasDerivAt_right (a := U 0) (b := u)
    (ContinuousOn.intervalIntegrable fun x hx => (cf x (Set.uIcc_subset_Icc (rU 0 le_rfl) hu hx)).continuousWithinAt)
    mf.stronglyMeasurable.stronglyMeasurableAtFilter (cf u hu)
  --> d : ∀ u ∈ Set.Icc 0 1, HasDerivAt (fun u => ∫ (x : ℝ) in U 0..u, f x) (f u) u
  simpa using integral_Ioi_of_hasDerivAt_of_nonneg' (a := 0) (fun t ht => ((d _ (rU t ht)).comp t (dU t)).congr_deriv (e t)) p
    ((d l (isClosed_Icc.mem_of_tendsto lU ((eventually_ge_atTop 0).mono rU))).continuousAt.tendsto.comp lU)

def ww (φ u : ℝ) : ℝ := √(1 - (sin φ * u) ^ 2)
@[fun_prop] lemma ww_cont (φ) : Continuous (ww φ) := by unfold ww; /-> ⊢ Continuous fun u => √(1 - (sin φ * u) ^ 2) -/ fun_prop

section
variable {φ : ℝ} (h : Ac φ)
include h

lemma ww_pos {u : ℝ} (k : u ∈ Set.Icc (0 : ℝ) 1) : 0 < ww φ u :=
  sqrt_pos.2 (sub_pos.2 (pow_lt_one₀ (mul_nonneg h.sin.le k.1) (by nlinarith [h.sin, h.lt, k.2]) two_ne_zero))

lemma untilted (n) : ∫ y : Space × Space, mon n 0 0 y.1 y.2 * W2 (sin φ) y = (2 * cg 0) ^ 3 * (4 * π * (cg n / cos φ ^ (n + 1))) := by
  simpa using tilted h.sin.le h.lt (.inr rfl) h.cos (by rw [cos_sq', one_pow]) n (i := 0) (j := 0) (by simp) (by simp)
    (mon_int h.sin.le h.lt n 0 0) (by simp)

lemma W2_total : ∫ y, W2 (sin φ) y = (2 * cg 0) ^ 3 * (4 * π * (cg 2 / cos φ ^ 3)) := by
  rw [← untilted h]
  --> ⊢ ∫ (y : Space × Space), W2 (sin φ) y = ∫ (y : Space × Space), mon 2 0 0 y.1 y.2 * W2 (sin φ) y
  exact integral_congr_ae ((Measure.quasiMeasurePreserving_fst.ae (volume.ae_ne (0 : Space))).mono fun y hy => by simp [mon, hy])

lemma gm_rad (n) : gm φ n 0 0 = cg n / cg 2 := by
  have := h.cos; have := cg_pos 0; have := cg_pos 2
  --> this✝¹ : 0 < cos φ;  this✝ : 0 < cg 0;  this : 0 < cg 2
  rw [gm, untilted h, W2_total h, pow_succ _ n]; /-> ⊢ cos φ ^ n / cos φ ^ 2 * ((2 * cg 0) ^ 3 * (4 * π * (cg n / (cos φ ^ n * cos φ)))) / ((2 * cg 0) ^ 3 * (4 * π * (cg 2 / cos φ ^ 3))) = cg n / cg 2 -/ field_simp

/-- A negative power of the second length is a mixture of Gaussians. -/
lemma gm_tilt (n : ℕ) {i j m : ℕ} (hi : i ≤ 2) (hj : j ≤ 1) (hm : 2 * i + j = m + 1) :
    gm φ n i j = 2 ^ i * i.factorial * cg (n + j) / (cg 2 * cg m) * sin φ ^ j * cos φ ^ (n + 1) *
      ∫ t in Set.Ioi (0 : ℝ), t ^ m * √(1 + t ^ 2) ^ n / √(1 + t ^ 2) ^ (2 * i + j + 2) / √(cos φ ^ 2 + t ^ 2) ^ (n + j + 1) := by
  have s0 := h.cos; have := cg_pos 0; have := cg_pos 2; have := cg_pos m
  --> s0 : 0 < cos φ;  this✝¹ : 0 < cg 0;  this✝ : 0 < cg 2;  this : 0 < cg m
  have i0 := mon_int h.sin.le h.lt n i j
  --> i0 : Integrable (fun y => mon n i j y.1 y.2 * W2 (sin φ) y) volume
  let K (y : Space × Space) (t : ℝ) := ‖y.2‖ ^ (m + 1) * (t ^ m * exp (-(‖y.2‖ ^ 2 / 2) * t ^ 2))
  have eK : ∀ᵐ y, ∫ t in Set.Ioi 0, K y t = cg m :=
    (Measure.quasiMeasurePreserving_snd.ae (volume.ae_ne (0 : Space))).mono fun y hy => by
      --> y : Space × Space;  hy : y.2 ≠ 0  ⊢ ∫ (t : ℝ) in Set.Ioi 0, K y t = cg m
      have := norm_pos_iff.2 hy
      --> this : 0 < ‖y.2‖
      rw [integral_const_mul, cg_scale m this]; /-> ⊢ ‖y.2‖ ^ (m + 1) * (cg m / ‖y.2‖ ^ (m + 1)) = cg m -/ field_simp
  have I : Integrable (fun p : (Space × Space) × ℝ => mon n i j p.1.1 p.1.2 * W2 (sin φ) p.1 * K p.1 p.2)
      (volume.prod (volume.restrict (Set.Ioi 0))) := by
    refine (integrable_prod_iff (i0.1.comp_fst.mul (Continuous.aestronglyMeasurable (by fun_prop)))).2
      ⟨eK.mono fun y e => (Integrable.of_integral_ne_zero (e.trans_ne (cg_pos m).ne')).const_mul (mon n i j y.1 y.2 * W2 (sin φ) y),
      (i0.norm.mul_const (cg m)).congr (eK.mono fun y e => ?_)⟩
    --> y : Space × Space;  e : ∫ (t : ℝ) in Set.Ioi 0, K y t = cg m
    --> ⊢ (fun x => ‖mon n i j x.1 x.2 * W2 (sin φ) x‖ * cg m) y = (fun x => ∫ (y : ℝ) in Set.Ioi 0, ‖((fun z => mon n i j z.1.1 z.1.2 * W2 (sin φ) z.1) * fun p => K p.1 p.2) (x, y)‖) y
    beta_reduce; rw [← e, ← integral_const_mul]
    --> ⊢ ∫ (a : ℝ) in Set.Ioi 0, ‖mon n i j y.1 y.2 * W2 (sin φ) y‖ * K y a = ∫ (y_1 : ℝ) in Set.Ioi 0, ‖… (y, y_1)‖
    exact setIntegral_congr_fun measurableSet_Ioi fun t (ht : 0 < t) => by
      --> t : ℝ;  ht : 0 < t  ⊢ ‖mon n i j y.1 y.2 * W2 (sin φ) y‖ * K y t = ‖… (y, t)‖
      rw [Pi.mul_apply, norm_mul _ (K y t), norm_of_nonneg (r := K y t) (by positivity)]
  have e1 := (integral_prod _ I).trans (integral_congr_ae (g := fun y => mon n i j y.1 y.2 * W2 (sin φ) y * cg m)
    (eK.mono fun y e => by simp only [integral_const_mul, e]))
  --> e1 : ∫ (z : (Space × Space) × ℝ), mon n i j z.1.1 z.1.2 * W2 (sin φ) z.1 * K z.1 z.2 ∂volume.prod (volume.restrict (Set.Ioi 0)) = ∫ (a : Space × Space), mon n i j a.1 a.2 * W2 (sin φ) a * cg m
  rw [integral_prod_symm _ I, integral_mul_const, ← div_eq_iff (cg_pos m).ne'] at e1
  --> e1 : (∫ (y : ℝ) in Set.Ioi 0, ∫ (x : Space × Space), mon n i j (x, y).1.1 (x, y).1.2 * W2 (sin φ) (x, y).1 * K (x, y).1 (x, y).2) / cg m = ∫ (a : Space × Space), mon n i j a.1 a.2 * W2 (sin φ) a
  rw [gm, W2_total h, ← e1, ← integral_div, ← integral_const_mul, ← integral_div, ← integral_const_mul]
  --> ⊢ ∫ (a : ℝ) in Set.Ioi 0, cos φ ^ n / cos φ ^ 2 * ((∫ (x : Space × Space), mon n i j (x, a).1.1 (x, a).1.2 * W2 (sin φ) (x, a).1 * K (x, a).1 (x, a).2) / cg m) / ((2 * cg 0) ^ 3 * (4 * π * (cg 2 / cos φ ^ 3))) = ∫ (a : ℝ) in Set.Ioi 0, … * (a ^ m * √(1 + a ^ 2) ^ n / √(1 + a ^ 2) ^ (2 * i + j + 2) / √(cos φ ^ 2 + a ^ 2) ^ (n + j + 1))
  refine integral_congr_ae ?_
  --> ⊢ (fun a => …) =ᵐ[volume.restrict (Set.Ioi 0)] fun a => …
  filter_upwards [I.prod_left_ae, ae_restrict_mem measurableSet_Ioi] with t it (t0 : 0 < t)
  --> t : ℝ;  it : Integrable (fun x => mon n i j x.1 x.2 * W2 (sin φ) x * K x t) volume;  t0 : 0 < t
  --> ⊢ cos φ ^ n / cos φ ^ 2 * ((∫ (x : Space × Space), mon n i j x.1 x.2 * W2 (sin φ) x * K x t) / cg m) / … = … * (t ^ m * √(1 + t ^ 2) ^ n / √(1 + t ^ 2) ^ (2 * i + j + 2) / √(cos φ ^ 2 + t ^ 2) ^ (n + j + 1))
  have a2 : √(1 + t ^ 2) ^ 2 = 1 + t ^ 2 := sq_sqrt (by positivity)
  have := tilted h.sin.le h.lt (a := √(1 + t ^ 2)) (b := √(cos φ ^ 2 + t ^ 2)) (.inl (lt_sqrt_of_sq_lt (by nlinarith))) (by positivity)
    (by rw [a2, sq_sqrt (by positivity), cos_sq']; ring) n hi hj (it.div_const (t ^ m)) fun y => by
      --> y : Space × Space
      --> ⊢ mon n i j y.1 y.2 * W2 (sin φ) y * K y t / t ^ m = mon n i j y.1 y.2 * W2 (sin φ) y * ‖y.2‖ ^ (2 * i + j) * rexp (-(‖y.2‖ ^ 2 / 2) * (√(1 + t ^ 2) ^ 2 - 1))
      simp only [K, a2, hm, add_sub_cancel_left]; /-> ⊢ mon n i j y.1 y.2 * W2 (sin φ) y * (‖y.2‖ ^ (m + 1) * (t ^ m * rexp (-(‖y.2‖ ^ 2 / 2) * t ^ 2))) / t ^ m = mon n i j y.1 y.2 * W2 (sin φ) y * ‖y.2‖ ^ (m + 1) * rexp (-(‖y.2‖ ^ 2 / 2) * t ^ 2) -/ field_simp
  --> this : ∫ (y : Space × Space), mon n i j y.1 y.2 * W2 (sin φ) y * K y t / t ^ m = 2 ^ i * ↑i.factorial * (sin φ / √(1 + t ^ 2) ^ 2) ^ j * (2 * cg 0) ^ 3 / √(1 + t ^ 2) ^ (2 * i + 3) * (4 * π * (cg (n + j) / (√(cos φ ^ 2 + t ^ 2) / √(1 + t ^ 2)) ^ (n + j + 1)))
  rw [integral_div, div_eq_iff (by positivity)] at this
  --> this : ∫ (a : Space × Space), mon n i j a.1 a.2 * W2 (sin φ) a * K a t = … * t ^ m
  rw [this]
  --> ⊢ cos φ ^ n / cos φ ^ 2 * (2 ^ i * ↑i.factorial * (sin φ / √(1 + t ^ 2) ^ 2) ^ j * (2 * cg 0) ^ 3 / √(1 + t ^ 2) ^ (2 * i + 3) * (4 * π * (cg (n + j) / (√(cos φ ^ 2 + t ^ 2) / √(1 + t ^ 2)) ^ (n + j + 1))) * t ^ m / cg m) / … = …
  have a0 : 0 < √(1 + t ^ 2) := by positivity
  have b0 : 0 < √(cos φ ^ 2 + t ^ 2) := by positivity
  generalize √(1 + t ^ 2) = a, √(cos φ ^ 2 + t ^ 2) = b at a0 b0
  --> a b : ℝ;  a0 : 0 < a;  b0 : 0 < b
  --> ⊢ cos φ ^ n / cos φ ^ 2 * (2 ^ i * ↑i.factorial * (sin φ / a ^ 2) ^ j * (2 * cg 0) ^ 3 / a ^ (2 * i + 3) * (4 * π * (cg (n + j) / (b / a) ^ (n + j + 1))) * t ^ m / cg m) / … = … * (t ^ m * a ^ n / a ^ (2 * i + j + 2) / b ^ (n + j + 1))
  simp only [div_pow]; field_simp; /-> ⊢ cos φ ^ n * cos φ * sin φ ^ j * cg (n + j) * a ^ (n + j + 1) * a ^ (2 * i + j + 2) = sin φ ^ j * (a ^ 2) ^ j * a ^ (2 * i + 3) * cg (n + j) * cos φ ^ (n + 1) * a ^ n -/ ring

lemma gm_odd (n : ℕ) {i : ℕ} (hi : i ≤ 2) :
    gm φ n i 1 = 2 ^ i * i.factorial * cg (n + 1) / (cg 2 * cg (2 * i)) * sin φ * cos φ ^ (2 * i) *
      ∫ u in 0..1, u ^ (2 * i) * (1 - u ^ 2) * ww φ u ^ n / ww φ u ^ (2 * i + 3) := by
  have s0 := h.cos
  --> s0 : 0 < cos φ
  rw [gm_tilt h n hi le_rfl rfl, subst (f := fun u => cos φ ^ (2 * i) / cos φ ^ (n + 1) *
    (u ^ (2 * i) * (1 - u ^ 2) * ww φ u ^ n / ww φ u ^ (2 * i + 3))) (by fun_prop)
    (fun u k => by have := ww_pos h k; /-> u : ℝ;  k : u ∈ Set.Icc 0 1;  this : 0 < ww φ u  ⊢ ContinuousAt (fun u => cos φ ^ (2 * i) / cos φ ^ (n + 1) * (… / ww φ u ^ (2 * i + 3))) u -/ fun_prop (disch := positivity))
    (fun t => ((hasDerivAt_id' t).div_const (cos φ)).arctan.sin)
    (fun t k => ⟨by rw [sin_arctan]; positivity, sin_le_one _⟩)
    ((continuous_sin.tendsto _).comp ((tendsto_nhds_of_tendsto_nhdsWithin tendsto_arctan_atTop).comp (tendsto_id.atTop_div_const s0)))
    (fun t => ?_) fun t k => by positivity]
  --> ⊢ … * sin φ ^ 1 * cos φ ^ (n + 1) * ∫ (u : ℝ) in sin (arctan (0 / cos φ))..sin (π / 2), cos φ ^ (2 * i) / cos φ ^ (n + 1) * (… / ww φ u ^ (2 * i + 3)) = 2 ^ i * ↑i.factorial * cg (n + 1) / (cg 2 * cg (2 * i)) * sin φ * cos φ ^ (2 * i) * ∫ (u : ℝ) in 0..1, u ^ (2 * i) * (1 - u ^ 2) * ww φ u ^ n / ww φ u ^ (2 * i + 3)
  · rw [intervalIntegral.integral_const_mul, zero_div, arctan_zero, sin_zero, sin_pi_div_two, ← mul_assoc]; congr 1; /-> ⊢ … * (cos φ ^ (2 * i) / cos φ ^ (n + 1)) = … -/ field_simp
  --> t : ℝ
  --> ⊢ cos φ ^ (2 * i) / cos φ ^ (n + 1) * (sin (arctan (t / cos φ)) ^ (2 * i) * (1 - sin (arctan (t / cos φ)) ^ 2) * ww φ (sin (arctan (t / cos φ))) ^ n / ww φ (sin (arctan (t / cos φ))) ^ (2 * i + 3)) * (cos (arctan (t / cos φ)) * (1 / (1 + (t / cos φ) ^ 2) * (1 / cos φ))) = t ^ (2 * i) * √(1 + t ^ 2) ^ n / √(1 + t ^ 2) ^ (2 * i + 1 + 2) / √(cos φ ^ 2 + t ^ 2) ^ (n + 1 + 1)
  have c0 := cos_arctan_pos (t / cos φ)
  --> c0 : 0 < cos (arctan (t / cos φ))
  have c2 := cos_sq_arctan (t / cos φ)
  --> c2 : cos (arctan (t / cos φ)) ^ 2 = 1 / (1 + (t / cos φ) ^ 2)
  have e1 : √(cos φ ^ 2 + t ^ 2) = cos φ / cos (arctan (t / cos φ)) := by
    rw [sqrt_eq_iff_eq_sq (by positivity) (by positivity), div_pow, c2]; /-> ⊢ cos φ ^ 2 + t ^ 2 = cos φ ^ 2 / (1 / (1 + (t / cos φ) ^ 2)) -/ field_simp
  have e2 : ww φ (sin (arctan (t / cos φ))) = √(1 + t ^ 2) * cos (arctan (t / cos φ)) := by
    rw [← sqrt_sq c0.le, ← sqrt_mul (by positivity), ww, mul_pow, sin_sq, sin_sq, c2]; congr 1; field_simp; /-> ⊢ cos φ ^ 2 + t ^ 2 - (1 - cos φ ^ 2) * (cos φ ^ 2 + t ^ 2 - cos φ ^ 2) = cos φ ^ 2 * (1 + t ^ 2) -/ ring
  have e3 : sin (arctan (t / cos φ)) = t / cos φ * cos (arctan (t / cos φ)) := by rw [sin_arctan, cos_arctan]; /-> ⊢ t / cos φ / √(1 + (t / cos φ) ^ 2) = t / cos φ * (1 / √(1 + (t / cos φ) ^ 2)) -/ ring
  rw [e1, e2, ← cos_sq', ← c2, e3]
  --> ⊢ cos φ ^ (2 * i) / cos φ ^ (n + 1) * ((t / cos φ * cos (arctan (t / cos φ))) ^ (2 * i) * cos (arctan (t / cos φ)) ^ 2 * (√(1 + t ^ 2) * cos (arctan (t / cos φ))) ^ n / (√(1 + t ^ 2) * cos (arctan (t / cos φ))) ^ (2 * i + 3)) * (cos (arctan (t / cos φ)) * (cos (arctan (t / cos φ)) ^ 2 * (1 / cos φ))) = … / (cos φ / cos (arctan (t / cos φ))) ^ (n + 1 + 1)
  have a0 : 0 < √(1 + t ^ 2) := by positivity
  generalize √(1 + t ^ 2) = a, cos (arctan (t / cos φ)) = c at a0 c0
  --> a c : ℝ;  a0 : 0 < a;  c0 : 0 < c
  --> ⊢ cos φ ^ (2 * i) / cos φ ^ (n + 1) * ((t / cos φ * c) ^ (2 * i) * c ^ 2 * (a * c) ^ n / (a * c) ^ (2 * i + 3)) * (c * (c ^ 2 * (1 / cos φ))) = t ^ (2 * i) * a ^ n / a ^ (2 * i + 1 + 2) / (cos φ / c) ^ (n + 1 + 1)
  simp only [div_pow, mul_pow]; field_simp; /-> ⊢ t ^ (2 * i) * c ^ (2 * i) * c ^ 5 * c ^ n * cos φ ^ (n + 1 + 1) = cos φ ^ (n + 1) * t ^ (2 * i) * c ^ (2 * i + 3) * cos φ * c ^ (n + 1 + 1) -/ ring

lemma gm_even (n : ℕ) {i : ℕ} (hi : i + 1 ≤ 2) :
    gm φ n (i + 1) 0 = 2 ^ (i + 1) * (i + 1).factorial * cg n / (cg 2 * cg (2 * i + 1)) * cos φ ^ (n + 1) *
      ∫ u in 0..1, u ^ 2 * (1 - u ^ 2) ^ i / ww φ u ^ (n + 1) := by
  have s0 := h.cos
  --> s0 : 0 < cos φ
  rw [gm_tilt h n (m := 2 * i + 1) hi zero_le_one rfl, subst (f := fun u => -(u ^ 2 * (1 - u ^ 2) ^ i / ww φ u ^ (n + 1))) (by fun_prop)
    (fun u k => by have := ww_pos h k; /-> u : ℝ;  k : u ∈ Set.Icc 0 1;  this : 0 < ww φ u  ⊢ ContinuousAt (fun u => -(u ^ 2 * (1 - u ^ 2) ^ i / ww φ u ^ (n + 1))) u -/ fun_prop (disch := positivity))
    (fun t => (hasDerivAt_arctan t).cos) (fun t k => ⟨(cos_arctan_pos t).le, cos_le_one _⟩)
    ((continuous_cos.tendsto _).comp (tendsto_nhds_of_tendsto_nhdsWithin tendsto_arctan_atTop))
    (fun t => ?_) fun t k => by positivity]
  --> ⊢ 2 ^ (i + 1) * ↑(i + 1).factorial * cg (n + 0) / (cg 2 * cg (2 * i + 1)) * sin φ ^ 0 * cos φ ^ (n + 1) * ∫ (u : ℝ) in cos (arctan 0)..cos (π / 2), -(u ^ 2 * (1 - u ^ 2) ^ i / ww φ u ^ (n + 1)) = …
  · rw [intervalIntegral.integral_neg, ← intervalIntegral.integral_symm]; /-> ⊢ … * ∫ (x : ℝ) in cos (π / 2)..cos (arctan 0), x ^ 2 * (1 - x ^ 2) ^ i / ww φ x ^ (n + 1) = … -/ simp
  --> t : ℝ
  --> ⊢ -(cos (arctan t) ^ 2 * (1 - cos (arctan t) ^ 2) ^ i / ww φ (cos (arctan t)) ^ (n + 1)) * (-sin (arctan t) * (1 / (1 + t ^ 2))) = t ^ (2 * i + 1) * √(1 + t ^ 2) ^ n / √(1 + t ^ 2) ^ (2 * (i + 1) + 0 + 2) / √(cos φ ^ 2 + t ^ 2) ^ (n + 0 + 1)
  have c0 := cos_arctan_pos t
  --> c0 : 0 < cos (arctan t)
  have c2 := cos_sq_arctan t
  --> c2 : cos (arctan t) ^ 2 = 1 / (1 + t ^ 2)
  have e2 : ww φ (cos (arctan t)) = √(cos φ ^ 2 + t ^ 2) * cos (arctan t) := by
    conv_rhs => rw [← sqrt_sq c0.le, ← sqrt_mul (by positivity)]
    --> ⊢ ww φ (cos (arctan t)) = √((cos φ ^ 2 + t ^ 2) * cos (arctan t) ^ 2)
    rw [ww, mul_pow, sin_sq, c2]; congr 1; field_simp; /-> ⊢ 1 + t ^ 2 - (1 - cos φ ^ 2) = cos φ ^ 2 + t ^ 2 -/ ring
  rw [e2, ← sin_sq, ← c2, sin_arctan, cos_arctan]
  --> ⊢ -((1 / √(1 + t ^ 2)) ^ 2 * ((t / √(1 + t ^ 2)) ^ 2) ^ i / (√(cos φ ^ 2 + t ^ 2) * (1 / √(1 + t ^ 2))) ^ (n + 1)) * (-(t / √(1 + t ^ 2)) * (1 / √(1 + t ^ 2)) ^ 2) = …
  have a0 : 0 < √(1 + t ^ 2) := by positivity
  have b0 : 0 < √(cos φ ^ 2 + t ^ 2) := by positivity
  generalize √(1 + t ^ 2) = a, √(cos φ ^ 2 + t ^ 2) = b at a0 b0
  --> a b : ℝ;  a0 : 0 < a;  b0 : 0 < b
  --> ⊢ -((1 / a) ^ 2 * ((t / a) ^ 2) ^ i / (b * (1 / a)) ^ (n + 1)) * (-(t / a) * (1 / a) ^ 2) = t ^ (2 * i + 1) * a ^ n / a ^ (2 * (i + 1) + 0 + 2) / b ^ (n + 0 + 1)
  simp only [div_pow, mul_pow]; field_simp; /-> ⊢ t * (t ^ 2) ^ i * a ^ (n + 1) * a ^ (2 * (i + 1) + 0 + 2) * b ^ (n + 0 + 1) = a ^ 5 * (a ^ 2) ^ i * b ^ (n + 1) * 1 ^ (n + 1) * t ^ (2 * i + 1) * a ^ n -/ ring

lemma ww_sq {u : ℝ} (k : u ∈ Set.Icc (0 : ℝ) 1) : ww φ u ^ 2 = 1 - (sin φ * u) ^ 2 := sq_sqrt (sqrt_pos.1 (ww_pos h k)).le

lemma primitive (m : ℕ) (a b c d : ℝ) {f : ℝ → ℝ} (e : ∀ u, 0 < ww φ u → ww φ u ^ 2 = 1 - (sin φ * u) ^ 2 → f u =
    ((a + 3 * b * u ^ 2 + 5 * c * u ^ 4) * (1 - (sin φ * u) ^ 2) + (2 * m - 1) * sin φ ^ 2 * u * (a * u + b * u ^ 3 + c * u ^ 5) +
      d * sin φ * (1 - (sin φ * u) ^ 2) ^ m) / ww φ u ^ (2 * m + 1)) :
    ∫ u in 0..1, f u = (a + b + c) * cos φ ^ 2 / cos φ ^ (2 * m + 1) + d * φ := by
  have I := Set.uIcc_of_le (zero_le_one' ℝ)
  --> I : Set.uIcc 0 1 = Set.Icc 0 1
  replace e (u) (k : u ∈ Set.Icc (0 : ℝ) 1) := e u (ww_pos h k) (ww_sq h k)
  --> e : ∀ u ∈ Set.Icc 0 1, …
  rw [intervalIntegral.integral_eq_sub_of_hasDerivAt
    (f := fun u => (a * u + b * u ^ 3 + c * u ^ 5) * ww φ u ^ 2 / ww φ u ^ (2 * m + 1) + d * arcsin (sin φ * u))]
  --> ⊢ (a * 1 + b * 1 ^ 3 + c * 1 ^ 5) * ww φ 1 ^ 2 / ww φ 1 ^ (2 * m + 1) + d * arcsin (sin φ * 1) - ((a * 0 + b * 0 ^ 3 + c * 0 ^ 5) * ww φ 0 ^ 2 / ww φ 0 ^ (2 * m + 1) + d * arcsin (sin φ * 0)) = …
  · simp [ww, ← cos_sq', sqrt_sq h.cos.le, arcsin_sin (by linarith [h.1, h.2]) h.2.le]
  --> ⊢ ∀ x ∈ Set.uIcc 0 1, HasDerivAt (fun u => (a * u + b * u ^ 3 + c * u ^ 5) * ww φ u ^ 2 / ww φ u ^ (2 * m + 1) + d * arcsin (sin φ * u)) (f x) x
  · rw [I]; intro u k
    --> u : ℝ;  k : u ∈ Set.Icc 0 1  ⊢ HasDerivAt … (f u) u
    have w0 := ww_pos h k
    --> w0 : 0 < ww φ u
    have w1 := (sqrt_pos.1 w0).ne'
    --> w1 : 1 - (sin φ * u) ^ 2 ≠ 0
    have l := (hasDerivAt_id' u).const_mul (sin φ)
    --> l : HasDerivAt (fun y => sin φ * y) (sin φ * 1) u
    have dw : HasDerivAt (ww φ) _ u := ((l.fun_pow 2).const_sub 1).sqrt w1
    --> dw : HasDerivAt (ww φ) (-(↑2 * (sin φ * u) ^ (2 - 1) * (sin φ * 1)) / (2 * √(1 - (sin φ * u) ^ 2))) u
    refine (((((((hasDerivAt_id' u).const_mul a).fun_add ((hasDerivAt_pow 3 u).const_mul b)).fun_add
      ((hasDerivAt_pow 5 u).const_mul c)).fun_mul (dw.fun_pow 2)).fun_div (dw.fun_pow (2 * m + 1)) (by positivity)).fun_add
      (((hasDerivAt_arcsin (by grind) (by grind)).comp u l).const_mul d)).congr_deriv ?_
    rw [e u k, ← ww, ← ww_sq h k]; push_cast [Nat.add_sub_cancel]; field_simp; ring
  --> ⊢ IntervalIntegrable f volume 0 1
  · apply ContinuousOn.intervalIntegrable; rw [I]
    --> ⊢ ContinuousOn f (Set.Icc 0 1)
    exact .congr (.div (by fun_prop) (by fun_prop) fun u k => (pow_pos (ww_pos h k) _).ne') e
end

/-- The tail of the series of `φ / cos φ` in `sin φ`. -/
def ZZ (φ : ℝ) : ℝ := (φ - cos φ * (sin φ + 2 / 3 * sin φ ^ 3 + 8 / 15 * sin φ ^ 5)) / sin φ ^ 7

/-- `1 / ρ² - (1 - ρ²) artanh ρ / ρ³`, where `ρ = sin φ`. -/
def MM (φ : ℝ) : ℝ := ∫ u in 0..1, (1 - u ^ 2) / ww φ u ^ 2

section
variable {α : Type} [Add α] [Mul α] (c : ℚ → α) (ρ s k Z : α)
def quad (a b d : ℚ) : α := c a + ρ * ρ * (c b + ρ * ρ * c d)
/-- The mean of `sin^(2i) cos^j`. -/
def ang : ℕ → ℕ → α
  | 0, 0 => c 1
  | 0, _ => k * k * ρ * (s * quad c ρ (4 / 3) (4 / 5) (16 / 15) + ρ * ρ * Z * quad c ρ 0 (-1) 2)
  | 1, 0 => s * s * (quad c ρ (2 / 3) (4 / 15) (16 / 15) + s * Z * quad c ρ 0 0 (-2))
  | 1, _ => k * k * ρ * (s * s * (s * quad c ρ (8 / 15) (-32 / 15) 0 + Z * quad c ρ 0 6 (-4)))
  | _, 0 => s * (s * s * (s * quad c ρ (8 / 15) (-32 / 15) 0 + Z * quad c ρ 0 6 (-4)))
  | _, _ => k * k * ρ * (s * s * s) * (quad c ρ (32 / 5) (-128 / 45) 0 + s * Z * quad c ρ (-40 / 3) (16 / 3) 0)
/-- The mean of `r² cos`. -/
def ang2 : α := k * k * ρ * (s * quad c ρ (16 / 3) (32 / 15) (32 / 15) + ρ * ρ * Z * quad c ρ 0 (-1) 4)
end

section
variable {φ : ℝ} (h : Ac φ)
include h

lemma gm_ang {i j : ℕ} (hi : i ≤ 2) (hj : j ≤ 1) : gm φ 2 i j = ang Rat.cast (sin φ) (cos φ) kk (ZZ φ) i j := by
  have := h.sin; have := h.cos; have := kk_pos
  --> this✝¹ : 0 < sin φ;  this✝ : 0 < cos φ;  this : 0 < kk
  interval_cases i <;> interval_cases j
  --> hi : 0 ≤ 2;  hj : 0 ≤ 1  ⊢ gm φ 2 0 0 = ang Rat.cast (sin φ) (cos φ) kk (ZZ φ) 0 0
  on_goal 1 => rw [gm_rad h]
  on_goal 2 => rw [gm_odd h _ hi, primitive h 0 (1 / 2 / sin φ ^ 2) 0 0 ((sin φ ^ 2 - 1 / 2) / sin φ ^ 3)
    fun u _ _ => by push_cast; field_simp; /-> hi : 0 ≤ 2;  hj : 1 ≤ 1;  u : ℝ;  x✝¹ : 0 < ww φ u;  x✝ : ww φ u ^ 2 = 1 - (sin φ * u) ^ 2  ⊢ (1 - u ^ 2) * 2 * sin φ ^ 2 = (1 + u ^ 2 * 2 * sin φ ^ 2 * 3 * 0 + u ^ 4 * 2 * sin φ ^ 2 * 0 * 5) * (1 - u ^ 2 * sin φ ^ 2) + u ^ 2 * sin φ ^ 2 * (2 * 0 - 1) * (1 + u ^ 2 * 2 * sin φ ^ 2 * 0 + u ^ 4 * 2 * sin φ ^ 2 * 0) + (2 * sin φ ^ 2 - 1) -/ ring]
  on_goal 3 => rw [gm_even h _ (i := 0) hi, primitive h 1 (1 / sin φ ^ 2) 0 0 (-1 / sin φ ^ 3)
    fun u _ _ => by push_cast; field_simp; /-> hi : 1 ≤ 2;  hj : 0 ≤ 1;  u : ℝ;  x✝¹ : 0 < ww φ u;  x✝ : ww φ u ^ 2 = 1 - (sin φ * u) ^ 2  ⊢ u ^ 2 * sin φ ^ 2 = (1 + u ^ 2 * sin φ ^ 2 * 3 * 0 + u ^ 4 * sin φ ^ 2 * 0 * 5) * (1 - u ^ 2 * sin φ ^ 2) + u ^ 2 * sin φ ^ 2 * (2 - 1) * (1 + u ^ 2 * sin φ ^ 2 * 0 + u ^ 4 * sin φ ^ 2 * 0) + -(1 - u ^ 2 * sin φ ^ 2) -/ ring]
  on_goal 4 => rw [gm_odd h _ hi, primitive h 1 ((sin φ ^ 2 - 3 / 2) / sin φ ^ 4) (1 / 2 / sin φ ^ 2) 0 ((3 / 2 - sin φ ^ 2) / sin φ ^ 5)
    fun u _ _ => by push_cast; field_simp; /-> hi : 1 ≤ 2;  hj : 1 ≤ 1;  u : ℝ;  x✝¹ : 0 < ww φ u;  x✝ : ww φ u ^ 2 = 1 - (sin φ * u) ^ 2  ⊢ u ^ 2 * (1 - u ^ 2) * sin φ ^ 4 * 2 = (sin φ ^ 2 * 2 - 3 + u ^ 2 * sin φ ^ 2 * 3 + u ^ 4 * sin φ ^ 4 * 2 * 5 * 0) * (1 - u ^ 2 * sin φ ^ 2) + u ^ 2 * sin φ ^ 2 * (2 - 1) * (sin φ ^ 2 * 2 - 3 + u ^ 2 * sin φ ^ 2 + u ^ 4 * sin φ ^ 4 * 2 * 0) + (1 - u ^ 2 * sin φ ^ 2) * (3 - sin φ ^ 2 * 2) -/ ring]
  on_goal 5 => rw [gm_even h _ (i := 1) hi, primitive h 1 ((sin φ ^ 2 - 3 / 2) / sin φ ^ 4) (1 / 2 / sin φ ^ 2) 0 ((3 / 2 - sin φ ^ 2) / sin φ ^ 5)
    fun u _ _ => by push_cast; field_simp; /-> hi : 2 ≤ 2;  hj : 0 ≤ 1;  u : ℝ;  x✝¹ : 0 < ww φ u;  x✝ : ww φ u ^ 2 = 1 - (sin φ * u) ^ 2  ⊢ u ^ 2 * (1 - u ^ 2) * sin φ ^ 4 * 2 = (sin φ ^ 2 * 2 - 3 + u ^ 2 * sin φ ^ 2 * 3 + u ^ 4 * sin φ ^ 4 * 2 * 5 * 0) * (1 - u ^ 2 * sin φ ^ 2) + u ^ 2 * sin φ ^ 2 * (2 - 1) * (sin φ ^ 2 * 2 - 3 + u ^ 2 * sin φ ^ 2 + u ^ 4 * sin φ ^ 4 * 2 * 0) + (1 - u ^ 2 * sin φ ^ 2) * (3 - sin φ ^ 2 * 2) -/ ring]
  on_goal 6 => rw [gm_odd h _ hi, primitive h 2 ((5 / 2 - sin φ ^ 2) / sin φ ^ 6) ((4 * sin φ ^ 2 - 10) / 3 / sin φ ^ 4) (1 / 2 / sin φ ^ 2)
    ((sin φ ^ 2 - 5 / 2) / sin φ ^ 7) fun u _ _ => by push_cast; field_simp; ring]
  --> ⊢ cg 2 / cg 2 = ang Rat.cast (sin φ) (cos φ) kk (ZZ φ) 0 0
  all_goals simp only [ang, quad, ZZ, Nat.reduceMul, Nat.reduceAdd, cg_step, cg_zero, cg_one, Nat.factorial]; push_cast; field_simp
  --> hj : 1 ≤ 1
  --> ⊢ (1 + 1) * sin φ ^ 2 * (sin φ * (1 + 0 * sin φ ^ 2 * 2 + 0 * sin φ ^ 2 * 2) * cos φ + (sin φ ^ 2 * 2 - 1) * φ) * 3 * 5 * 15 = (0 + 1) * 2 * (sin φ ^ 5 * cos φ * (4 * 5 * 15 + sin φ ^ 2 * 3 * (4 * 15 + sin φ ^ 2 * 5 * 16)) + 5 * (φ * 3 * 15 - sin φ * cos φ * (15 * (3 + sin φ ^ 2 * 2) + sin φ ^ 4 * 3 * 8)) * (0 + sin φ ^ 2 * (-1 + sin φ ^ 2 * 2)))
  all_goals have e := cos_sq' φ; generalize sin φ = r, cos φ = s at e ⊢; grobner

lemma gm_401 : gm φ 4 0 1 = ang2 Rat.cast (sin φ) (cos φ) kk (ZZ φ) := by
  have := h.sin; have := h.cos; have := kk_pos
  --> this✝¹ : 0 < sin φ;  this✝ : 0 < cos φ;  this : 0 < kk
  rw [gm_odd h _ (by simp), primitive h 0 (1 / 2 + 1 / 8 / sin φ ^ 2) (-1 / 4) 0 ((sin φ ^ 2 / 2 - 1 / 8) / sin φ ^ 3)
    fun u _ e => by push_cast; field_simp; rw [e]; /-> u : ℝ;  x✝ : 0 < ww φ u;  e : ww φ u ^ 2 = 1 - (sin φ * u) ^ 2  ⊢ (1 - u ^ 2) * (1 - (sin φ * u) ^ 2) * 2 * 8 * sin φ ^ 2 * 4 = ((8 * sin φ ^ 2 + 2) * 4 + -(u ^ 2 * 2 * 8 * sin φ ^ 2 * 3) + u ^ 4 * 2 * 8 * sin φ ^ 2 * 4 * 5 * 0) * (1 - u ^ 2 * sin φ ^ 2) + u ^ 2 * sin φ ^ 2 * (2 * 0 - 1) * ((8 * sin φ ^ 2 + 2) * 4 + -(u ^ 2 * 2 * 8 * sin φ ^ 2) + u ^ 4 * 2 * 8 * sin φ ^ 2 * 4 * 0) + 4 * (8 * sin φ ^ 2 - 2) -/ ring]
  --> ⊢ 2 ^ 0 * ↑(Nat.factorial 0) * cg (4 + 1) / (cg 2 * cg (2 * 0)) * sin φ * cos φ ^ (2 * 0) * ((1 / 2 + 1 / 8 / sin φ ^ 2 + -1 / 4 + 0) * cos φ ^ 2 / cos φ ^ (2 * 0 + 1) + (sin φ ^ 2 / 2 - 1 / 8) / sin φ ^ 3 * φ) = …
  simp only [ang2, quad, ZZ, Nat.reduceMul, Nat.reduceAdd, cg_step, cg_zero, cg_one, Nat.factorial]; push_cast; field_simp; /-> ⊢ 3 * (3 + 1) * (1 + 1) * sin φ ^ 2 * (sin φ * ((sin φ ^ 2 * 8 + 2) * 4 + -(sin φ ^ 2 * 2 * 8) + 0 * sin φ ^ 2 * 2 * 8 * 4) * cos φ + 4 * (sin φ ^ 2 * 8 - 2) * φ) * 15 = (0 + 1) * 2 * 8 * 4 * (sin φ ^ 5 * cos φ * (16 * 15 + 3 * sin φ ^ 2 * 32 * (1 + sin φ ^ 2)) + (3 * φ * 15 - sin φ * cos φ * (15 * (3 + sin φ ^ 2 * 2) + 3 * sin φ ^ 4 * 8)) * (0 + sin φ ^ 2 * (-1 + sin φ ^ 2 * 4))) -/ ring

lemma gm_301 : gm φ 3 0 1 = 2 * kk * sin φ := by
  have := kk_pos
  --> this : 0 < kk
  rw [gm_odd h _ (by simp), intervalIntegral.integral_congr (g := fun u => 1 - u ^ 2) fun u k => by
    --> u : ℝ;  k : u ∈ Set.uIcc 0 1
    --> ⊢ u ^ (2 * 0) * (1 - u ^ 2) * ww φ u ^ 3 / ww φ u ^ (2 * 0 + 3) = (fun u => 1 - u ^ 2) u
    have := ww_pos h (u := u) (by simpa using k); push_cast; /-> this : 0 < ww φ u  ⊢ u ^ 0 * (1 - u ^ 2) * ww φ u ^ 3 / ww φ u ^ 3 = 1 - u ^ 2 -/ field_simp]
  --> ⊢ 2 ^ 0 * ↑(Nat.factorial 0) * cg (3 + 1) / (cg 2 * cg (2 * 0)) * sin φ * cos φ ^ (2 * 0) * ∫ (x : ℝ) in 0..1, 1 - x ^ 2 = 2 * kk * sin φ
  simp [cg_step, cg_zero]; field_simp; /-> ⊢ sin φ * (2 + 1 - 1) = 2 * sin φ -/ ring

lemma gm_101 : gm φ 1 0 1 = kk * sin φ * MM φ := by
  have := kk_pos
  --> this : 0 < kk
  rw [gm_odd h _ (by simp), intervalIntegral.integral_congr (g := fun u => (1 - u ^ 2) / ww φ u ^ 2) fun u k => by
    --> u : ℝ;  k : u ∈ Set.uIcc 0 1
    --> ⊢ u ^ (2 * 0) * (1 - u ^ 2) * ww φ u ^ 1 / ww φ u ^ (2 * 0 + 3) = (fun u => (1 - u ^ 2) / ww φ u ^ 2) u
    have := ww_pos h (u := u) (by simpa using k); push_cast; field_simp, ← MM]
  --> ⊢ 2 ^ 0 * ↑(Nat.factorial 0) * cg (1 + 1) / (cg 2 * cg (2 * 0)) * sin φ * cos φ ^ (2 * 0) * MM φ = kk * sin φ * MM φ
  simp only [Nat.reduceMul, Nat.reduceAdd, cg_step, cg_zero, Nat.factorial]; push_cast; /-> ⊢ 2 ^ 0 * 1 * ((0 + 1) * kk⁻¹) / ((0 + 1) * kk⁻¹ * kk⁻¹) * sin φ * cos φ ^ 0 * MM φ = kk * sin φ * MM φ -/ field_simp

lemma MM_int : IntervalIntegrable (fun u => (1 - u ^ 2) / ww φ u ^ 2) volume 0 1 :=
  ContinuousOn.intervalIntegrable_of_Icc zero_le_one (.div (by fun_prop) (by fun_prop) fun u k => (pow_pos (ww_pos h k) _).ne')

lemma gm_110 : gm φ 1 1 0 = 2 * kk * (1 - MM φ) := by
  have := kk_pos; have := h.cos
  --> this✝ : 0 < kk;  this : 0 < cos φ
  rw [gm_even h _ (i := 0) (by simp), intervalIntegral.integral_congr (g := fun u => (1 - (1 - u ^ 2) / ww φ u ^ 2) / cos φ ^ 2) fun u k => by
    --> u : ℝ;  k : u ∈ Set.uIcc 0 1
    --> ⊢ u ^ 2 * (1 - u ^ 2) ^ 0 / ww φ u ^ (1 + 1) = (fun u => (1 - (1 - u ^ 2) / ww φ u ^ 2) / cos φ ^ 2) u
    rw [Set.uIcc_of_le zero_le_one] at k
    --> k : u ∈ Set.Icc 0 1
    have := ww_pos h k; push_cast; field_simp; rw [ww_sq h k, cos_sq']; /-> this : 0 < ww φ u  ⊢ u ^ 2 * (1 - sin φ ^ 2) = 1 - (sin φ * u) ^ 2 - (1 - u ^ 2) -/ ring,
    intervalIntegral.integral_div, intervalIntegral.integral_sub (by simp) (MM_int h), ← MM, integral_one]
  --> ⊢ 2 ^ (0 + 1) * ↑(0 + 1).factorial * cg 1 / (cg 2 * cg (2 * 0 + 1)) * cos φ ^ (1 + 1) * ((1 - 0 - MM φ) / cos φ ^ 2) = 2 * kk * (1 - MM φ)
  simp only [Nat.reduceMul, Nat.reduceAdd, cg_step, cg_zero, cg_one, Nat.factorial]; push_cast; field_simp; /-> ⊢ 1 - 0 - MM φ = (0 + 1) * (1 - MM φ) -/ ring

/-- A series with its remainder, in Horner's form. -/
def ser {α : Type} [Add α] [Mul α] (c : ℚ → α) (a : ℕ → ℚ) (y : α) : ℕ → α → α
  | 0, r => r
  | n + 1, r => ser c a y n (c (a n) + y * r)

def aM (n : ℕ) : ℚ := 2 / ((2 * n + 1) * (2 * n + 3))
def aZ : ℕ → ℚ
  | 0 => 16 / 35
  | n + 1 => aZ n * (n + 7) / (2 * n + 9)

lemma MM_ser (n : ℕ) : ∃ r : ℝ, 0 ≤ r ∧ r ≤ (1 / (2 * n + 1) : ℚ) ∧ MM φ = ser Rat.cast aM (sin φ * sin φ) n r := by
  let R (n : ℕ) := ∫ u in 0..1, u ^ (2 * n) * ((1 - u ^ 2) / ww φ u ^ 2)
  have i (n : ℕ) := (MM_int h).continuousOn_mul (g := fun u => u ^ (2 * n)) (by fun_prop)
  --> i : ∀ (n : ℕ), IntervalIntegrable (fun x => x ^ (2 * n) * ((1 - x ^ 2) / ww φ x ^ 2)) volume 0 1
  refine ⟨R n, intervalIntegral.integral_nonneg zero_le_one fun u k => ?_,
    (intervalIntegral.integral_mono_on (g := fun u => u ^ (2 * n)) zero_le_one (i n) (by simp) fun u k => ?_).trans (by simp), ?_⟩
  --> u : ℝ;  k : u ∈ Set.Icc 0 1  ⊢ 0 ≤ u ^ (2 * n) * ((1 - u ^ 2) / ww φ u ^ 2)
  · have := k.1; have := sub_nonneg.2 (pow_le_one₀ (n := 2) k.1 k.2); /-> this✝ : 0 ≤ u;  this : 0 ≤ 1 - u ^ 2 -/ positivity
  --> u : ℝ;  k : u ∈ Set.Icc 0 1  ⊢ u ^ (2 * n) * ((1 - u ^ 2) / ww φ u ^ 2) ≤ u ^ (2 * n)
  · refine mul_le_of_le_one_right (pow_nonneg k.1 _) (div_le_one_of_le₀ ?_ (sq_nonneg _))
    --> ⊢ 1 - u ^ 2 ≤ ww φ u ^ 2
    rw [ww_sq h k]; /-> ⊢ 1 - u ^ 2 ≤ 1 - (sin φ * u) ^ 2 -/ nlinarith [sin_sq_le_one φ, sq_nonneg u]
  --> ⊢ MM φ = ser Rat.cast aM (sin φ * sin φ) n (R n)
  induction n with
  --> ⊢ MM φ = ser Rat.cast aM (sin φ * sin φ) 0 (R 0)
  | zero => simp [ser, R, MM]
  | succ n e =>
    --> e : MM φ = ser Rat.cast aM (sin φ * sin φ) n (R n)
    --> ⊢ MM φ = ser Rat.cast aM (sin φ * sin φ) (n + 1) (R (n + 1))
    rw [e, ser]; congr 1
    --> ⊢ R n = ↑(aM n) + sin φ * sin φ * R (n + 1)
    refine (intervalIntegral.integral_congr (g := fun u => u ^ (2 * n) - u ^ (2 * n + 2) +
      sin φ * sin φ * (u ^ (2 * (n + 1)) * ((1 - u ^ 2) / ww φ u ^ 2))) fun u k => ?_).trans ?_
    --> u : ℝ;  k : u ∈ Set.uIcc 0 1
    --> ⊢ u ^ (2 * n) * ((1 - u ^ 2) / ww φ u ^ 2) = (fun u => u ^ (2 * n) - u ^ (2 * n + 2) + sin φ * sin φ * (u ^ (2 * (n + 1)) * ((1 - u ^ 2) / ww φ u ^ 2))) u
    · rw [Set.uIcc_of_le zero_le_one] at k
      --> k : u ∈ Set.Icc 0 1
      have := ww_pos h k; field_simp; rw [ww_sq h k]; /-> this : 0 < ww φ u  ⊢ u ^ (2 * n) * (1 - u ^ 2) = (1 - (sin φ * u) ^ 2) * (u ^ (2 * n) - u ^ (2 * n + 2)) + (1 - u ^ 2) * sin φ ^ 2 * u ^ (2 * (n + 1)) -/ ring
    --> ⊢ ∫ (x : ℝ) in 0..1, x ^ (2 * n) - x ^ (2 * n + 2) + sin φ * sin φ * (x ^ (2 * (n + 1)) * ((1 - x ^ 2) / ww φ x ^ 2)) = ↑(aM n) + sin φ * sin φ * R (n + 1)
    rw [intervalIntegral.integral_add (by simp) ((i _).const_mul _), intervalIntegral.integral_const_mul]
    --> ⊢ (∫ (x : ℝ) in 0..1, x ^ (2 * n) - x ^ (2 * n + 2)) + sin φ * sin φ * ∫ (x : ℝ) in 0..1, x ^ (2 * (n + 1)) * ((1 - x ^ 2) / ww φ x ^ 2) = ↑(aM n) + sin φ * sin φ * R (n + 1)
    congr 1; simp [aM]; field_simp; /-> ⊢ (2 * (↑n + 1) + 1 - (2 * ↑n + 1)) * (2 * ↑n + 3) = 2 * (2 * (↑n + 1) + 1) -/ ring

lemma ZZ_ser (n : ℕ) (hn : 7 ≤ n) : ∃ r : ℝ, 0 ≤ r ∧ r ≤ (3 * aZ n : ℚ) ∧ ZZ φ = ser Rat.cast aZ (1 - cos φ) n r := by
  let R (n : ℕ) (t : ℝ) := t - cos t * (sin t + 2 / 3 * sin t ^ 3 + 8 / 15 * sin t ^ 5) -
    ∑ k ∈ range n, aZ k * (sin t ^ 7 * (1 - cos t) ^ k)
  have d (n : ℕ) (t) : HasDerivAt (fun t => sin t ^ 7 * (1 - cos t) ^ n) (sin t ^ 6 * (1 - cos t) ^ n * (n + (7 + n) * cos t)) t := by
    refine (((hasDerivAt_sin t).fun_pow 7).fun_mul (((hasDerivAt_cos t).const_sub 1).fun_pow n)).congr_deriv ?_
    --> ⊢ ↑7 * sin t ^ (7 - 1) * cos t * (1 - cos t) ^ n + sin t ^ 7 * (↑n * (1 - cos t) ^ (n - 1) * - -sin t) = sin t ^ 6 * (1 - cos t) ^ n * (↑n + (7 + ↑n) * cos t)
    rcases n with _ | n <;> push_cast [Nat.add_sub_cancel]
    --> hn : 7 ≤ n
    --> ⊢ 7 * sin t ^ 6 * cos t * (1 - cos t) ^ 0 + sin t ^ 7 * (0 * (1 - cos t) ^ 0 * - -sin t) = sin t ^ 6 * (1 - cos t) ^ 0 * (0 + (7 + 0) * cos t)
    · ring
    --> ⊢ 7 * sin t ^ 6 * cos t * (1 - cos t) ^ (n + 1) + sin t ^ 7 * ((↑n + 1) * (1 - cos t) ^ n * - -sin t) = sin t ^ 6 * (1 - cos t) ^ (n + 1) * (↑n + 1 + (7 + (↑n + 1)) * cos t)
    · linear_combination (n + 1) * sin t ^ 6 * (1 - cos t) ^ n * sin_sq t
  have dR (n : ℕ) (t) : HasDerivAt (R n) (aZ n * (sin t ^ 6 * (1 - cos t) ^ n * (7 + 2 * n))) t := by
    induction n with
    | zero =>
      --> hn : 7 ≤ n  ⊢ HasDerivAt (R 0) (↑(aZ 0) * (sin t ^ 6 * (1 - cos t) ^ 0 * (7 + 2 * ↑0))) t
      have s := hasDerivAt_sin t
      --> s : HasDerivAt sin (cos t) t
      refine (((hasDerivAt_id' t).fun_sub ((hasDerivAt_cos t).fun_mul ((s.fun_add ((s.fun_pow 3).const_mul _)).fun_add
        ((s.fun_pow 5).const_mul _)))).sub_const 0).congr_deriv ?_
      --> ⊢ 1 - (-sin t * (sin t + 2 / 3 * sin t ^ 3 + 8 / 15 * sin t ^ 5) + cos t * (cos t + 2 / 3 * (↑3 * sin t ^ (3 - 1) * cos t) + 8 / 15 * (↑5 * sin t ^ (5 - 1) * cos t))) = ↑(aZ 0) * …
      push_cast [aZ]; /-> ⊢ 1 - (… + cos t * (cos t + 2 / 3 * (3 * sin t ^ 2 * cos t) + 8 / 15 * (5 * sin t ^ 4 * cos t))) = 16 / 35 * (sin t ^ 6 * (1 - cos t) ^ 0 * (7 + 2 * 0)) -/ linear_combination -(1 + 2 * sin t ^ 2 + 8 / 3 * sin t ^ 4) * sin_sq t
    | succ n e =>
      --> e : HasDerivAt (R n) (↑(aZ n) * (sin t ^ 6 * (1 - cos t) ^ n * (7 + 2 * ↑n))) t
      --> ⊢ HasDerivAt (R (n + 1)) (↑(aZ (n + 1)) * (sin t ^ 6 * (1 - cos t) ^ (n + 1) * (7 + 2 * ↑(n + 1)))) t
      simp only [R, sum_range_succ, ← sub_sub]
      --> ⊢ HasDerivAt (fun t => t - cos t * (sin t + 2 / 3 * sin t ^ 3 + 8 / 15 * sin t ^ 5) - ∑ x ∈ range n, ↑(aZ x) * (sin t ^ 7 * (1 - cos t) ^ x) - ↑(aZ n) * (sin t ^ 7 * (1 - cos t) ^ n)) … t
      exact (e.fun_sub ((d n t).const_mul _)).congr_deriv (by push_cast [aZ]; field_simp; /-> ⊢ ↑(aZ n) * sin t ^ 6 * (1 - cos t) ^ n * (7 + 2 * ↑n - (↑n + cos t * (7 + ↑n))) * (2 * ↑n + 9) = ↑(aZ n) * sin t ^ 6 * (↑n + 7) * (1 - cos t) ^ (n + 1) * (7 + 2 * (↑n + 1)) -/ ring)
  have a0 (n) : (0 : ℝ) < aZ n := by induction n <;> push_cast [aZ] <;> positivity
  have s0 := h.sin
  --> s0 : 0 < sin φ
  have y0 : 0 < 1 - cos φ := by nlinarith [sin_sq φ]
  have mono {f f' : ℝ → ℝ} (d : ∀ t, HasDerivAt f (f' t) t) (p : ∀ t, Ac t → 0 ≤ 1 - cos t → 0 ≤ f' t) (z : f 0 = 0) : 0 ≤ f φ := by
    obtain ⟨t, k, e⟩ := exists_hasDerivAt_eq_slope f f' h.1 (fun t _ => (d t).continuousAt.continuousWithinAt) fun t _ => d t
    --> t : ℝ;  k : t ∈ Set.Ioo 0 φ;  e : f' t = (f φ - f 0) / (φ - 0)
    simpa [e, z, le_div_iff₀ h.1] using p t ⟨k.1, k.2.trans h.2⟩ (sub_nonneg.2 (cos_le_one t))
  have := a0 n
  --> this : 0 < ↑(aZ n)
  refine ⟨R n φ / (sin φ ^ 7 * (1 - cos φ) ^ n), div_nonneg (mono (dR n) (fun t _ _ => by positivity) (by simp [R])) (by positivity), ?_, ?_⟩
  --> ⊢ R n φ / (sin φ ^ 7 * (1 - cos φ) ^ n) ≤ ↑(3 * aZ n)
  · rw [div_le_iff₀ (by positivity), ← sub_nonneg]
    --> ⊢ 0 ≤ ↑(3 * aZ n) * (sin φ ^ 7 * (1 - cos φ) ^ n) - R n φ
    refine mono (fun t => ((d n t).const_mul _).fun_sub (dR n t)) (fun t k _ => ?_) (by simp [R])
    --> t : ℝ;  k : Ac t;  x✝ : 0 ≤ 1 - cos t
    --> ⊢ 0 ≤ ↑(3 * aZ n) * (sin t ^ 6 * (1 - cos t) ^ n * (↑n + (7 + ↑n) * cos t)) - ↑(aZ n) * (sin t ^ 6 * (1 - cos t) ^ n * (7 + 2 * ↑n))
    have := k.cos
    --> this : 0 < cos t
    have : (0 : ℝ) ≤ n - 7 := by rify at hn; /-> hn : 7 ≤ ↑n -/ linarith
    exact le_of_le_of_eq (b := aZ n * sin t ^ 6 * (1 - cos t) ^ n * (n - 7 + 3 * (7 + n) * cos t)) (by positivity) (by push_cast; /-> ⊢ ↑(aZ n) * sin t ^ 6 * (1 - cos t) ^ n * (↑n - 7 + 3 * (7 + ↑n) * cos t) = 3 * ↑(aZ n) * … - … -/ ring)
  --> ⊢ ZZ φ = ser Rat.cast aZ (1 - cos φ) n (R n φ / (sin φ ^ 7 * (1 - cos φ) ^ n))
  clear hn this
  induction n with
  --> ⊢ ZZ φ = ser Rat.cast aZ (1 - cos φ) 0 (R 0 φ / (sin φ ^ 7 * (1 - cos φ) ^ 0))
  | zero => simp [ser, R, ZZ]
  --> e : ZZ φ = ser Rat.cast aZ (1 - cos φ) n (R n φ / (sin φ ^ 7 * (1 - cos φ) ^ n))
  --> ⊢ ZZ φ = ser Rat.cast aZ (1 - cos φ) (n + 1) (R (n + 1) φ / (sin φ ^ 7 * (1 - cos φ) ^ (n + 1)))
  | succ n e => rw [e, ser]; congr 1; simp only [R, sum_range_succ, ← sub_sub, pow_succ _ n]; generalize (_ - ∑ k ∈ range n, _ : ℝ) = r; field_simp; /-> r : ℝ  ⊢ r = sin φ ^ 7 * (1 - cos φ) ^ n * ↑(aZ n) + (r - sin φ ^ 7 * (1 - cos φ) ^ n * ↑(aZ n)) -/ ring
end

/-! ## 8. Arithmetic: Taylor polynomials with remainders, and signs of Bernstein coefficients -/

def ev : List ℤ → ℝ → ℝ
  | [], _ => 0
  | a :: p, x => a + x * ev p x
def padd : List ℤ → List ℤ → List ℤ
  | [], q => q
  | p, [] => p
  | a :: p, b :: q => a.add b :: padd p q
def psmul (c : ℤ) (p : List ℤ) : List ℤ := p.map c.mul
def pmul : List ℤ → List ℤ → List ℤ
  | [], _ => []
  | a :: p, q => padd (psmul a q) (0 :: pmul p q)
def size : List ℤ → ℤ
  | [] => 0
  | a :: p => a.natAbs + size p

@[simp] lemma ev_add (p q x) : ev (padd p q) x = ev p x + ev q x := by
  fun_induction padd p q <;> simp [ev, *]; ring
@[simp] lemma ev_smul (c p x) : ev (psmul c p) x = c * ev p x := by
  unfold psmul; induction p <;> simp [ev, *]; /-> tail_ih✝ : ev (List.map c.mul tail✝) x = ↑c * ev tail✝ x  ⊢ ↑c * ↑head✝ + x * (↑c * ev tail✝ x) = ↑c * (↑head✝ + x * ev tail✝ x) -/ ring
@[simp] lemma ev_mul (p q x) : ev (pmul p q) x = ev p x * ev q x := by
  induction p <;> simp [pmul, ev, *]; /-> head✝ : ℤ;  tail_ih✝ : ev (pmul tail✝ q) x = ev tail✝ x * ev q x  ⊢ ↑head✝ * ev q x + x * (ev tail✝ x * ev q x) = (↑head✝ + x * ev tail✝ x) * ev q x -/ ring
lemma ev_size {x : ℝ} (h : |x| ≤ 1) (p) : |ev p x| ≤ size p := by
  induction p with
  --> ⊢ |ev [] x| ≤ ↑(size [])
  | nil => simp [ev, size]
  | cons a p k =>
    --> a : ℤ;  k : |ev p x| ≤ ↑(size p)  ⊢ |ev (a :: p) x| ≤ ↑(size (a :: p))
    refine (abs_add_le _ _).trans ?_
    --> ⊢ |↑a| + |x * ev p x| ≤ ↑(size (a :: p))
    simpa [size] using (mul_le_of_le_one_left (abs_nonneg _) h).trans k

/-- Substitutes `n / d` into a polynomial, and clears the denominator. -/
def hom (n d : List ℤ) : List ℤ → List ℤ × List ℤ
  | [] => ([], [1])
  | a :: p => let r := hom n d p; (padd (psmul a r.2) (pmul n r.1), pmul d r.2)

lemma hom_spec {lo hi d : ℤ} {x : ℝ} (d0 : 0 < d) (a : lo ≤ d * x) (b : d * x < hi) :
    ∃ y ≥ 0, ∃ w > 0, ∀ p, ev (hom [lo, hi] [d, d] p).1 y = w ^ p.length / w * ev p x := by
  rw [← sub_nonneg] at a; rw [← sub_pos] at b
  --> a : 0 ≤ ↑d * x - ↑lo;  b : 0 < ↑hi - ↑d * x
  obtain ⟨y, y0, e⟩ : ∃ y ≥ 0, lo + y * hi = x * (d + y * d) := ⟨(d * x - lo) / (hi - d * x), by positivity, by field_simp; /-> ⊢ ↑lo * (↑hi - ↑d * x) + (↑d * x - ↑lo) * ↑hi = ↑d * x * (↑hi - ↑d * x + (↑d * x - ↑lo)) -/ ring⟩
  refine ⟨y, y0, d + y * d, by positivity, fun p => ?_⟩
  --> p : List ℤ  ⊢ ev (hom [lo, hi] [d, d] p).1 y = (↑d + y * ↑d) ^ p.length / (↑d + y * ↑d) * ev p x
  have k (p) : ev (hom [lo, hi] [d, d] p).2 y = (d + y * d) ^ p.length := by induction p <;> simp [hom, ev, pow_succ', *]
  induction p <;> simp [hom, ev, pow_succ, *]; /-> tail_ih✝ : ev (hom [lo, hi] [d, d] tail✝).1 y = (↑d + y * ↑d) ^ tail✝.length / (↑d + y * ↑d) * ev tail✝ x  ⊢ ↑head✝ * (↑d + y * ↑d) ^ tail✝.length + x * (↑d + y * ↑d) * ((↑d + y * ↑d) ^ tail✝.length / (↑d + y * ↑d) * ev tail✝ x) = (↑d + y * ↑d) ^ tail✝.length * (↑d + y * ↑d) / (↑d + y * ↑d) * (↑head✝ + x * ev tail✝ x) -/ field_simp

/-- A polynomial of one variable is nonnegative from `lo / d` to `hi / d`. -/
def nonneg (p : List ℤ) : ℕ → ℤ → ℤ → ℤ → Bool
  | 0, _, _, _ => false
  | n + 1, lo, hi, d => (hom [lo, hi] [d, d] p).1.all (0 ≤ ·) ||
    (nonneg p n (2 * lo) (lo + hi) (2 * d) && nonneg p n (lo + hi) (2 * hi) (2 * d))

lemma nonneg_spec {p n lo hi d} (h : nonneg p n lo hi d) {x : ℝ} (d0 : 0 < d) (a : lo ≤ d * x) (b : d * x < hi) : 0 ≤ ev p x := by
  induction n generalizing lo hi d with
  --> h : nonneg p 0 lo hi d = true
  | zero => cases h
  | succ n k =>
    --> k : ∀ {lo hi d : ℤ}, nonneg p n lo hi d = true → 0 < d → ↑lo ≤ ↑d * x → ↑d * x < ↑hi → 0 ≤ ev p x
    --> h : nonneg p (n + 1) lo hi d = true
    simp only [nonneg, Bool.or_eq_true, Bool.and_eq_true] at h
    --> h : ((hom [lo, hi] [d, d] p).1.all fun x => decide (0 ≤ x)) = true ∨ nonneg p n (2 * lo) (lo + hi) (2 * d) = true ∧ nonneg p n (lo + hi) (2 * hi) (2 * d) = true
    rcases h with h | h
    --> h : ((hom [lo, hi] [d, d] p).1.all fun x => decide (0 ≤ x)) = true
    · obtain ⟨y, y0, w, w0, e⟩ := hom_spec d0 a b
      --> y : ℝ;  y0 : y ≥ 0;  w : ℝ;  w0 : w > 0
      --> e : ∀ (p : List ℤ), ev (hom [lo, hi] [d, d] p).1 y = w ^ p.length / w * ev p x
      refine nonneg_of_mul_nonneg_right (le_of_le_of_eq ?_ (e p)) (by positivity)
      --> ⊢ 0 ≤ ev (hom [lo, hi] [d, d] p).1 y
      generalize (hom _ _ p).1 = q at h
      --> q : List ℤ;  h : (q.all fun x => decide (0 ≤ x)) = true  ⊢ 0 ≤ ev q y
      induction q with
      --> h : ([].all fun x => decide (0 ≤ x)) = true  ⊢ 0 ≤ ev [] y
      | nil => rfl
      | cons c q j =>
        --> c : ℤ;  j : (q.all fun x => decide (0 ≤ x)) = true → 0 ≤ ev q y
        --> h : ((c :: q).all fun x => decide (0 ≤ x)) = true  ⊢ 0 ≤ ev (c :: q) y
        rw [List.all_cons, Bool.and_eq_true] at h
        --> h : decide (0 ≤ c) = true ∧ (q.all fun x => decide (0 ≤ x)) = true
        exact add_nonneg (by simpa using h.1) (mul_nonneg y0 (j h.2))
    --> h : nonneg p n (2 * lo) (lo + hi) (2 * d) = true ∧ nonneg p n (lo + hi) (2 * hi) (2 * d) = true
    rcases lt_or_ge (2 * d * x) (lo + hi) with c | c
    --> c : 2 * ↑d * x < ↑lo + ↑hi
    · apply k h.1 <;> push_cast <;> linarith
    --> c : ↑lo + ↑hi ≤ 2 * ↑d * x
    · apply k h.2 <;> push_cast <;> linarith

/-- A polynomial on `[-1, 1]` and a bound on the remainder, in units of `1 / unit`. -/
structure Tay where
  p : List ℤ
  e : ℤ

def unit : ℤ := 1000000000000000000
def terms : ℕ := 13
def Tay.ball (m r : ℚ) : Tay := ⟨[⌊m * unit⌋], ⌊r * unit⌋ + 2⟩
def Tay.const (m : ℚ) : Tay := .ball m 0
instance : Add Tay := ⟨fun a b => ⟨padd a.p b.p, a.e + b.e⟩⟩
def Tay.mul (a b : Tay) : Tay :=
  let q := pmul a.p b.p
  let r := (q.take terms).map (· / unit)
  ⟨r, (size (padd q (psmul (-unit) r)) + size a.p * b.e + a.e * size b.p + a.e * b.e) / unit + 1⟩
instance : Mul Tay := ⟨Tay.mul⟩

structure Mem (x : ℝ) (t : Tay) (v : ℝ) : Prop where
  dom : |x| ≤ 1
  err : |v * unit - ev t.p x| ≤ t.e

section
variable {x u v : ℝ} {a b : Tay}
lemma unit_pos : (0 : ℝ) < unit := by norm_num [unit]
lemma Mem.ball (h : |x| ≤ 1) {m r : ℚ} (e : |v - m| ≤ r) : Mem x (.ball m r) v := by
  have a := Int.floor_le (m * unit); have b := Int.lt_floor_add_one (m * unit); have c := Int.lt_floor_add_one (r * unit)
  --> a : ↑⌊m * ↑unit⌋ ≤ m * ↑unit;  b : m * ↑unit < ↑⌊m * ↑unit⌋ + 1;  c : r * ↑unit < ↑⌊r * ↑unit⌋ + 1
  refine ⟨h, ?_⟩
  --> ⊢ |v * ↑unit - ev (Tay.ball m r).p x| ≤ ↑(Tay.ball m r).e
  simp only [Tay.ball, ev]
  --> ⊢ |v * ↑unit - (↑⌊m * ↑unit⌋ + x * 0)| ≤ ↑(⌊r * ↑unit⌋ + 2)
  generalize ⌊m * unit⌋ = p, ⌊r * unit⌋ = q at *
  --> p q : ℤ;  a : ↑p ≤ m * ↑unit;  b : m * ↑unit < ↑p + 1;  c : r * ↑unit < ↑q + 1
  --> ⊢ |v * ↑unit - (↑p + x * 0)| ≤ ↑(q + 2)
  rify at a b c; rw [abs_le] at e ⊢; push_cast
  --> e : -↑r ≤ v - ↑m ∧ v - ↑m ≤ ↑r;  a : ↑p ≤ ↑m * ↑unit;  b : ↑m * ↑unit < ↑p + 1
  --> c : ↑r * ↑unit < ↑q + 1  ⊢ -(↑q + 2) ≤ v * ↑unit - (↑p + x * 0) ∧ v * ↑unit - (↑p + x * 0) ≤ ↑q + 2
  constructor <;> nlinarith [unit_pos]
lemma Mem.const (h : |x| ≤ 1) (m : ℚ) : Mem x (.const m) m := .ball h (by simp)
lemma Mem.add (h : Mem x a u) (k : Mem x b v) : Mem x (a + b) (u + v) := ⟨h.1, by
  --> ⊢ |(u + v) * ↑unit - ev (a + b).p x| ≤ ↑(a + b).e
  change |_ - ev (padd _ _) x| ≤ ((a.e + b.e : ℤ) : ℝ)
  --> ⊢ |(u + v) * ↑unit - ev (padd a.p b.p) x| ≤ ↑(a.e + b.e)
  have h := abs_le.1 h.2; have k := abs_le.1 k.2
  --> h : -↑a.e ≤ u * ↑unit - ev a.p x ∧ u * ↑unit - ev a.p x ≤ ↑a.e
  --> k : -↑b.e ≤ v * ↑unit - ev b.p x ∧ v * ↑unit - ev b.p x ≤ ↑b.e
  rw [ev_add, abs_le]; push_cast; /-> ⊢ -(↑a.e + ↑b.e) ≤ (u + v) * ↑unit - (ev a.p x + ev b.p x) ∧ (u + v) * ↑unit - (ev a.p x + ev b.p x) ≤ ↑a.e + ↑b.e -/ constructor <;> linarith⟩
lemma Mem.mul (h : Mem x a u) (k : Mem x b v) : Mem x (a * b) (u * v) := ⟨h.1, by
  --> ⊢ |u * v * ↑unit - ev (a * b).p x| ≤ ↑(a * b).e
  change |_ - ev (a.mul b).p x| ≤ (a.mul b).e
  --> ⊢ |u * v * ↑unit - ev (a.mul b).p x| ≤ ↑(a.mul b).e
  simp only [Tay.mul]
  --> ⊢ |u * v * ↑unit - ev (List.map (fun x => x / unit) (List.take terms (pmul a.p b.p))) x| ≤ ↑((size (padd (pmul a.p b.p) (psmul (-unit) (List.map (fun x => x / unit) (List.take terms (pmul a.p b.p))))) + size a.p * b.e + a.e * size b.p + a.e * b.e) / unit + 1)
  generalize List.map (· / unit) _ = r
  --> r : List ℤ
  --> ⊢ |u * v * ↑unit - ev r x| ≤ ↑((size (padd (pmul a.p b.p) (psmul (-unit) r)) + size a.p * b.e + a.e * size b.p + a.e * b.e) / unit + 1)
  have s := ev_size h.1
  --> s : ∀ (p : List ℤ), |ev p x| ≤ ↑(size p)
  have d (z : ℤ) : (z : ℝ) ≤ (z / unit + 1 : ℤ) * unit := mod_cast (Int.lt_ediv_add_one_mul_self z (by decide)).le
  refine le_of_mul_le_mul_right (le_trans ?_ (d _)) unit_pos
  --> ⊢ |u * v * ↑unit - ev r x| * ↑unit ≤ ↑…
  push_cast
  --> ⊢ |u * v * ↑unit - ev r x| * ↑unit ≤ ↑(size …) + ↑(size a.p) * ↑b.e + ↑a.e * ↑(size b.p) + ↑a.e * ↑b.e
  refine le_trans ?_ (norm_add_le_of_le (norm_add_le_of_le (norm_add_le_of_le (E := ℝ) (s _) (norm_mul_le_of_le (s _) k.2))
    (norm_mul_le_of_le h.2 (s _))) (norm_mul_le_of_le h.2 k.2))
  --> ⊢ |u * v * ↑unit - ev r x| * ↑unit ≤ ‖ev … x + ev a.p x * (v * ↑unit - ev b.p x) + (u * ↑unit - ev a.p x) * ev b.p x + (u * ↑unit - ev a.p x) * (v * ↑unit - ev b.p x)‖
  refine (mul_le_mul_of_nonneg_left (le_abs_self _) (abs_nonneg _)).trans ((abs_mul _ _).symm.trans (congrArg _ ?_)).le
  --> ⊢ (u * v * ↑unit - ev r x) * ↑unit = …
  simp; /-> ⊢ (u * v * ↑unit - ev r x) * ↑unit = ev a.p x * ev b.p x + -(↑unit * ev r x) + ev a.p x * (v * ↑unit - ev b.p x) + (u * ↑unit - ev a.p x) * ev b.p x + … -/ ring⟩
lemma Mem.ser (h : Mem x a u) (k : Mem x b v) (c n) : Mem x (ser Tay.const c a n b) (ser Rat.cast c u n v) := by
  induction n generalizing b v with
  --> ⊢ Mem x (Boson.ser Tay.const c a 0 b) (Boson.ser Rat.cast c u 0 v)
  | zero => exact k
  --> e : ∀ {v : ℝ} {b : Tay}, Mem x b v → Mem x (Boson.ser Tay.const c a n b) (Boson.ser Rat.cast c u n v)
  --> ⊢ Mem x (Boson.ser Tay.const c a (n + 1) b) (Boson.ser Rat.cast c u (n + 1) v)
  | succ n e => exact e ((Mem.const h.1 _).add (h.mul k))
end

def positive (t : Tay) : Bool := nonneg (padd t.p [-t.e - 1]) 16 (-1) 1 1

lemma positive_spec {t} (h : positive t) {x v : ℝ} (b : x < 1) (m : Mem x t v) : 0 < v := by
  have := nonneg_spec h (x := x) one_pos (by simpa using (abs_le.1 m.1).1) (by simpa)
  --> this : 0 ≤ ev (padd t.p [-t.e - 1]) x
  simp [ev] at this
  --> this : 0 ≤ ev t.p x + (-↑t.e - 1)
  exact pos_of_mul_pos_left (by linarith [(abs_le.1 m.2).1]) unit_pos.le

/-- The numbers that the closed forms use, for the angle `π / 3 - δ`. -/
structure Atoms (α : Type) where (δ ρ s k Z M : α)

def exact (φ : ℝ) : Atoms ℝ := ⟨φ - π / 6, sin φ, cos φ, kk, ZZ φ, MM φ⟩

def approx (lo hi : ℚ) : Atoms Tay :=
  let φ : Tay := .const ((lo + hi) / 2) + .const ((hi - lo) / 2) * ⟨[0, unit], 0⟩
  let ρ := φ * ser Tay.const (fun n => (-1) ^ n / (2 * n + 1).factorial) (φ * φ) 10 (.const 0) + .ball 0 1e-13
  let s := ser Tay.const (fun n => (-1) ^ n / (2 * n).factorial) (φ * φ) 10 (.const 0) + .ball 0 1e-13
  ⟨φ + .ball (-0.5235987755983) 1e-13, ρ, s, .ball 0.79788456080287 1e-13,
    ser Tay.const aZ (.const 1 + .const (-1) * s) 32 (.ball 0 (3 * aZ 32)), ser Tay.const aM (ρ * ρ) 24 (.const 0) + .ball 0 1e-10⟩

structure Near (x : ℝ) (a : Atoms Tay) (b : Atoms ℝ) : Prop where
  (δ : Mem x a.δ b.δ) (ρ : Mem x a.ρ b.ρ) (s : Mem x a.s b.s) (k : Mem x a.k b.k) (Z : Mem x a.Z b.Z) (M : Mem x a.M b.M)

/-- The series of `MM` converges slowly at small angles, but there a lower bound is enough. -/
def Encloses (A : Atoms Tay) (φ : ℝ) : Prop :=
  ∃ x M, -1 ≤ x ∧ x < 1 ∧ M ≤ MM φ ∧ (sin φ ≤ 2 / 3 → M = MM φ) ∧ Near x A { exact φ with M := M }

lemma approx_spec {φ : ℝ} (h : Ac φ) {lo hi : ℚ} (a : lo ≤ φ) (b : φ < hi) : Encloses (approx lo hi) φ := by
  have d : (0 : ℝ) < hi - lo := by linarith
  obtain ⟨x, e⟩ : ∃ x, (lo + hi) / 2 + (hi - lo) / 2 * x = φ := ⟨(2 * φ - lo - hi) / (hi - lo), by field_simp; /-> ⊢ ↑lo + ↑hi + (2 * φ - ↑lo - ↑hi) = 2 * φ -/ ring⟩
  have x0 : -1 ≤ x := by nlinarith
  have x1 : x < 1 := by nlinarith
  have hx := abs_le.2 ⟨x0, x1.le⟩
  --> hx : |x| ≤ 1
  have c := Mem.const hx
  --> c : ∀ (m : ℚ), Mem x (Tay.const m) ↑m
  have m := (c ((lo + hi) / 2)).add ((c ((hi - lo) / 2)).mul (show Mem x ⟨[0, unit], 0⟩ x from ⟨hx, by simp [ev]⟩))
  --> m : Mem x (Tay.const ((lo + hi) / 2) + Tay.const ((hi - lo) / 2) * { p := [0, unit], e := 0 }) (↑((lo + hi) / 2) + ↑((hi - lo) / 2) * x)
  push_cast [e] at m
  --> m : Mem x (Tay.const ((lo + hi) / 2) + Tay.const ((hi - lo) / 2) * { p := [0, unit], e := 0 }) φ
  have near {t u v} {p r : ℚ} (k : Mem x t u) (e : |v - u - p| ≤ r) : Mem x (t + .ball p r) v := by simpa using k.add (.ball hx e)
  have φ1 : φ ≤ 1.6 := by linarith [h.2, pi_lt_d2]
  have T := Complex.exp_bound' (x := φ * .I) (n := 20) (by simp [abs_of_pos h.1]; /-> ⊢ φ / 21 ≤ 2⁻¹ -/ linarith)
  --> T : ‖Complex.exp (↑φ * Complex.I) - ∑ m ∈ range 20, (↑φ * Complex.I) ^ m / ↑m.factorial‖ ≤ ‖↑φ * Complex.I‖ ^ 20 / ↑(Nat.factorial 20) * 2
  replace T : _ ≤ (1e-13 : ℝ) := T.trans (by
    --> ⊢ ‖↑φ * Complex.I‖ ^ 20 / ↑(Nat.factorial 20) * 2 ≤ 1e-13
    have := pow_le_pow_left₀ h.1.le φ1 20; norm_num [abs_of_pos h.1] at this ⊢; /-> this : φ ^ 20 ≤ 1152921504606846976 / 95367431640625  ⊢ φ ^ 20 / 2432902008176640000 * 2 ≤ 1 / 10000000000000 -/ linarith)
  --> T : ‖Complex.exp (↑φ * Complex.I) - ∑ m ∈ range 20, (↑φ * Complex.I) ^ m / ↑m.factorial‖ ≤ 1e-13
  have ρ : Mem x (approx lo hi).ρ (sin φ) := near (m.mul ((m.mul m).ser (c 0) _ _)) (by
    --> ⊢ |sin φ - φ * ser Rat.cast (fun n => (-1) ^ n / ↑(2 * n + 1).factorial) (φ * φ) 10 ↑0 - ↑0| ≤ ↑1e-13
    refine le_trans (congrArg _ ?_).le (((Complex.abs_im_le_norm _).trans T).trans (by norm_num))
    --> ⊢ … = (Complex.exp (↑φ * Complex.I) - ∑ m ∈ range 20, (↑φ * Complex.I) ^ m / ↑m.factorial).im
    simp only [Complex.sub_im, Complex.im_sum, mul_pow, ← Complex.ofReal_pow, Complex.div_natCast_im, Complex.im_ofReal_mul]
    --> ⊢ … = (Complex.exp (↑φ * Complex.I)).im - ∑ x ∈ range 20, φ ^ x * (Complex.I ^ x).im / ↑x.factorial
    norm_num [ser, sum_range_succ, pow_succ Complex.I]; ring)
  have s : Mem x (approx lo hi).s (cos φ) := near ((m.mul m).ser (c 0) _ _) (by
    --> ⊢ |cos φ - ser Rat.cast (fun n => (-1) ^ n / ↑(2 * n).factorial) (φ * φ) 10 ↑0 - ↑0| ≤ ↑1e-13
    refine le_trans (congrArg _ ?_).le (((Complex.abs_re_le_norm _).trans T).trans (by norm_num))
    --> ⊢ … = (Complex.exp (↑φ * Complex.I) - ∑ m ∈ range 20, (↑φ * Complex.I) ^ m / ↑m.factorial).re
    simp only [Complex.sub_re, Complex.re_sum, mul_pow, ← Complex.ofReal_pow, Complex.div_natCast_re, Complex.re_ofReal_mul]
    --> ⊢ … = (Complex.exp (↑φ * Complex.I)).re - ∑ x ∈ range 20, φ ^ x * (Complex.I ^ x).re / ↑x.factorial
    norm_num [ser, sum_range_succ, pow_succ Complex.I]; /-> ⊢ 1 + φ * φ * (-(1 / 2) + φ * φ * (1 / 24 + φ * φ * (-(1 / 720) + φ * φ * (1 / 40320 + φ * φ * (-(1 / 3628800) + φ * φ * (1 / 479001600 + φ * φ * (-(1 / 87178291200) + φ * φ * (1 / 20922789888000 + -(φ * φ * (1 / 6402373705728000)))))))))) = 1 + -φ ^ 2 / 2 + φ ^ 4 / 24 + -φ ^ 6 / 720 + φ ^ 8 / 40320 + -φ ^ 10 / 3628800 + φ ^ 12 / 479001600 + -φ ^ 14 / 87178291200 + φ ^ 16 / 20922789888000 + -φ ^ 18 / 6402373705728000 -/ ring)
  obtain ⟨r, r0, r1, eZ⟩ := ZZ_ser h 32 (by simp)
  --> r : ℝ;  r0 : 0 ≤ r;  r1 : r ≤ ↑(3 * aZ 32);  eZ : ZZ φ = ser Rat.cast aZ (1 - cos φ) 32 r
  obtain ⟨q, q0, q1, eM⟩ := MM_ser h 24
  --> q : ℝ;  q0 : 0 ≤ q;  q1 : q ≤ ↑(1 / (2 * ↑24 + 1));  eM : MM φ = ser Rat.cast aM (sin φ * sin φ) 24 q
  have lin (n) (y q : ℝ) : ser Rat.cast aM y n q = ser Rat.cast aM y n 0 + y ^ n * q := by
    induction n generalizing q with
    --> ⊢ ser Rat.cast aM y 0 q = ser Rat.cast aM y 0 0 + y ^ 0 * q
    | zero => simp [ser]
    --> k : ∀ (q : ℝ), ser Rat.cast aM y n q = ser Rat.cast aM y n 0 + y ^ n * q
    --> ⊢ ser Rat.cast aM y (n + 1) q = ser Rat.cast aM y (n + 1) 0 + y ^ (n + 1) * q
    | succ n k => rw [ser, ser, k, k (_ + _)]; /-> ⊢ ser Rat.cast aM y n 0 + y ^ n * (↑(aM n) + y * q) = ser Rat.cast aM y n 0 + y ^ n * (↑(aM n) + y * 0) + y ^ (n + 1) * q -/ ring
  have mM := (ρ.mul ρ).ser (c 0) aM 24
  --> mM : Mem x (ser Tay.const aM ((approx lo hi).ρ * (approx lo hi).ρ) 24 (Tay.const 0)) (ser Rat.cast aM (sin φ * sin φ) 24 ↑0)
  rw [lin] at eM; rw [Rat.cast_zero] at mM
  --> eM : MM φ = ser Rat.cast aM (sin φ * sin φ) 24 0 + (sin φ * sin φ) ^ 24 * q
  --> mM : Mem x … (ser Rat.cast aM (sin φ * sin φ) 24 0)
  generalize ser Rat.cast aM (sin φ * sin φ) 24 0 = M0 at eM mM
  --> M0 : ℝ;  eM : MM φ = M0 + (sin φ * sin φ) ^ 24 * q
  --> mM : Mem x (ser Tay.const aM ((approx lo hi).ρ * (approx lo hi).ρ) 24 (Tay.const 0)) M0
  obtain ⟨M, M1, M2, M3⟩ : ∃ M, M ≤ MM φ ∧ (sin φ ≤ 2 / 3 → M = MM φ) ∧ |M - M0 - (0 : ℚ)| ≤ (1e-10 : ℚ) := by
    have := h.sin
    --> this : 0 < sin φ
    by_cases k : sin φ ≤ 2 / 3
    --> k : sin φ ≤ 2 / 3
    · refine ⟨_, le_rfl, fun _ => rfl, ?_⟩
      --> ⊢ |MM φ - M0 - ↑0| ≤ ↑1e-10
      rw [eM, Rat.cast_zero, sub_zero, add_sub_cancel_left, abs_of_nonneg (by positivity)]
      --> ⊢ (sin φ * sin φ) ^ 24 * q ≤ ↑1e-10
      rw [← sq]; grw [k, q1]; /-> ⊢ ((2 / 3) ^ 2) ^ 24 * ↑(1 / (2 * ↑24 + 1)) ≤ ↑1e-10 -/ norm_num
    --> k : ¬sin φ ≤ 2 / 3
    · exact ⟨M0, eM ▸ le_add_of_nonneg_right (by positivity), (absurd · k), by norm_num⟩
  refine ⟨x, M, x0, x1, M1, M2, near m ?_, ρ, s, .ball hx ?_, ?_, ?_⟩ <;> simp only [exact, eZ]
  --> ⊢ |φ - π / 6 - φ - ↑(-0.5235987755983)| ≤ ↑1e-13
  · rw [abs_le]; push_cast; /-> ⊢ -1e-13 ≤ φ - π / 6 - φ - -0.5235987755983 ∧ φ - π / 6 - φ - -0.5235987755983 ≤ 1e-13 -/ constructor <;> linarith [pi_gt_d20, pi_lt_d20]
  --> ⊢ |kk - ↑0.79788456080287| ≤ ↑1e-13
  · have a : 0.7978845608028 < kk := lt_sqrt_of_sq_lt ((lt_div_iff₀ pi_pos).2 (by linarith [pi_lt_d20]))
    have b : kk < 0.7978845608029 := (sqrt_lt' (by norm_num)).2 ((div_lt_iff₀ pi_pos).2 (by linarith [pi_gt_d20]))
    rw [abs_le]; push_cast; /-> ⊢ -1e-13 ≤ kk - 0.79788456080287 ∧ kk - 0.79788456080287 ≤ 1e-13 -/ constructor <;> linarith
  --> ⊢ Mem x (approx lo hi).Z (ser Rat.cast aZ (1 - cos φ) 32 r)
  · have y := (c 1).add ((c (-1)).mul s)
    --> y : Mem x (Tay.const 1 + Tay.const (-1) * (approx lo hi).s) (↑1 + ↑(-1) * cos φ)
    rw [show ((1 : ℚ) + (-1 : ℚ) * cos φ : ℝ) = 1 - cos φ by push_cast; ring] at y
    --> y : Mem x (Tay.const 1 + Tay.const (-1) * (approx lo hi).s) (1 - cos φ)
    have := y.ser (Mem.ball (v := r) (m := 0) (r := 3 * aZ 32) hx (by rwa [Rat.cast_zero, sub_zero, abs_of_nonneg r0])) aZ 32
    --> this : Mem x (ser Tay.const aZ (Tay.const 1 + Tay.const (-1) * (approx lo hi).s) 32 (Tay.ball 0 (3 * aZ 32))) (ser Rat.cast aZ (1 - cos φ) 32 r)
    simpa only [approx] using this
  --> ⊢ Mem x (approx lo hi).M M
  · simpa only [approx] using near mM M3

def cover (test : Atoms Tay → Bool) : ℚ → List ℚ → Prop
  | lo, [] => 1.5708 ≤ lo
  | lo, hi :: r => test (approx lo hi) ∧ cover test hi r

lemma cover_spec {test lo r} (c : cover test lo r) {φ : ℝ} (h : Ac φ) (a : lo ≤ φ) :
    ∃ A, test A ∧ Encloses A φ := by
  induction r generalizing lo with
  --> c : cover test lo []
  | nil => unfold cover at c; rify at c; /-> c : 1.5708 ≤ ↑lo -/ linarith [h.2, pi_lt_d4]
  | cons hi r k =>
    --> hi : ℚ;  k : ∀ {lo : ℚ}, cover test lo r → ↑lo ≤ φ → ∃ A, test A = true ∧ Encloses A φ
    --> c : cover test lo (hi :: r)
    rcases lt_or_ge φ hi with b | b
    --> b : φ < ↑hi
    exacts [⟨_, c.1, approx_spec h a b⟩, k c.2 b]

/-- The difference is concave in the sum of the squared cosines, so two quintics in `r / R` decide it. -/
theorem polBound : PolBound := by
  rintro A B C ⟨x, y, ex, ey, e, x0, x1, lo, hi⟩
  --> A B C x y : ℝ;  ex : x = A + B + C - 1;  ey : y = A ^ 2 + B ^ 2 + C ^ 2;  e : y + 2 * A * B * C = 1
  --> x0 : 0 ≤ x;  x1 : x ≤ 1 / 2;  lo : 1 - x ^ 2 ≤ y;  hi : y ≤ 3 * (1 - x) ^ 2
  --> ⊢ (pol Rat.cast fun i j => (1 - A ^ 2) ^ i * A ^ j + (1 - B ^ 2) ^ i * B ^ j + (1 - C ^ 2) ^ i * C ^ j) ≤ 6 - 2 * (A + B + C) - (A ^ 2 + B ^ 2 + C ^ 2) - (A + B + C) ^ 2
  have k (p) (h : nonneg p 12 0 500001 1000000) := nonneg_spec h (x := x) (by simp) (by simpa) (by push_cast; /-> p : List ℤ;  h : nonneg p 12 0 500001 1000000 = true  ⊢ 1000000 * x < 500001 -/ linarith)
  --> k : ∀ (p : List ℤ), nonneg p 12 0 500001 1000000 = true → 0 ≤ ev p x
  obtain ⟨f, ef⟩ : ∃ f : ℝ → ℝ, ∀ y, f y = ev [-5372, 11625, -17637, 15140, 4257, 497] x + y * ev [7148, -4276, -1059] x - y ^ 2 * ev [1772, 2485] x := ⟨_, fun _ => rfl⟩
  have a : 0 ≤ f (1 - x ^ 2) := (k [4, 4864, -22300, 24386, 3544, -1988] (by decide +kernel)).trans_eq (by push_cast [ef, ev]; /-> ⊢ 4 + x * (4864 + x * (-22300 + x * (24386 + x * (3544 + x * (-1988 + x * 0))))) = -5372 + x * (11625 + x * (-17637 + x * (15140 + x * (4257 + x * (497 + x * 0))))) + (1 - x ^ 2) * (7148 + x * (-4276 + x * (-1059 + x * 0))) - (1 - x ^ 2) ^ 2 * (1772 + x * (2485 + x * 0)) -/ ring)
  have b : 0 ≤ f (3 * (1 - x) ^ 2) := (k [124, -2664, 20058, -61732, 74592, -21868] (by decide +kernel)).trans_eq (by push_cast [ef, ev]; /-> ⊢ 124 + x * (-2664 + x * (20058 + x * (-61732 + x * (74592 + x * (-21868 + x * 0))))) = -5372 + x * (11625 + x * (-17637 + x * (15140 + x * (4257 + x * (497 + x * 0))))) + 3 * (1 - x) ^ 2 * (7148 + x * (-4276 + x * (-1059 + x * 0))) - (3 * (1 - x) ^ 2) ^ 2 * (1772 + x * (2485 + x * 0)) -/ ring)
  have c : 0 ≤ ev [1772, 2485] x := by push_cast [ev]; /-> ⊢ 0 ≤ 1772 + x * (2485 + x * 0) -/ positivity
  have : 0 ≤ f y := by
    rcases lo.eq_or_lt with rfl | lo
    --> ey : 1 - x ^ 2 = A ^ 2 + B ^ 2 + C ^ 2;  e : 1 - x ^ 2 + 2 * A * B * C = 1
    --> lo : 1 - x ^ 2 ≤ 1 - x ^ 2;  hi : 1 - x ^ 2 ≤ 3 * (1 - x) ^ 2  ⊢ 0 ≤ f (1 - x ^ 2)
    · exact a
    --> lo : 1 - x ^ 2 < y
    have d := sub_pos.2 (lo.trans_le hi)
    --> d : 0 < 3 * (1 - x) ^ 2 - (1 - x ^ 2)
    rw [← sub_pos] at lo; rw [← sub_nonneg] at hi
    --> hi : 0 ≤ 3 * (1 - x) ^ 2 - y;  lo : 0 < y - (1 - x ^ 2)
    exact nonneg_of_mul_nonneg_right ((add_nonneg (add_nonneg (mul_nonneg a hi) (mul_nonneg b lo.le))
      (mul_nonneg (mul_nonneg c d.le) (mul_nonneg lo.le hi))).trans_eq (by simp only [ef]; ring)) d
  subst ex ey
  --> x0 : 0 ≤ A + B + C - 1;  x1 : A + B + C - 1 ≤ 1 / 2
  --> k : ∀ (p : List ℤ), nonneg p 12 0 500001 1000000 = true → 0 ≤ ev p (A + B + C - 1)
  --> ef : ∀ (y : ℝ), f y = ev … (A + B + C - 1) + y * ev [7148, -4276, -1059] (A + B + C - 1) - y ^ 2 * ev [1772, 2485] (A + B + C - 1)
  --> a : 0 ≤ f (1 - (A + B + C - 1) ^ 2);  b : 0 ≤ f (3 * (1 - (A + B + C - 1)) ^ 2)
  --> c : 0 ≤ ev [1772, 2485] (A + B + C - 1);  e : A ^ 2 + B ^ 2 + C ^ 2 + 2 * A * B * C = 1
  --> this : 0 ≤ f (A ^ 2 + B ^ 2 + C ^ 2);  lo : 1 - (A + B + C - 1) ^ 2 ≤ A ^ 2 + B ^ 2 + C ^ 2
  --> hi : A ^ 2 + B ^ 2 + C ^ 2 ≤ 3 * (1 - (A + B + C - 1)) ^ 2
  push_cast [ef, ev, pol] at this ⊢
  --> this : 0 ≤ -5372 + (A + B + C - 1) * (11625 + (A + B + C - 1) * (-17637 + (A + B + C - 1) * (15140 + (A + B + C - 1) * (4257 + (A + B + C - 1) * (497 + (A + B + C - 1) * 0))))) + (A ^ 2 + B ^ 2 + C ^ 2) * (7148 + (A + B + C - 1) * (-4276 + (A + B + C - 1) * (-1059 + (A + B + C - 1) * 0))) - (A ^ 2 + B ^ 2 + C ^ 2) ^ 2 * (1772 + (A + B + C - 1) * (2485 + (A + B + C - 1) * 0))
  --> ⊢ (long)
  linear_combination (this - (-4970 * A ^ 2 - 4970 * A * B - 4970 * A * C - 7088 * A - 4970 * B ^ 2 - 4970 * B * C - 7088 * B - 4970 * C ^ 2 - 7088 * C - 9246) * e) / 40000

/-! ## 9. From three angles to one -/

structure Coefs (α : Type) where (c0 c1 c2 c3 c4 c5 c6 : α)

/-- The coefficients of the function of one angle and the size, see `single`. The factor `r` clears the
denominator of the weight `ω / r`, and `ω'` is the other weight. -/
def coefs {α : Type} [Add α] [Mul α] (c : ℚ → α) (N : ℚ) (P : Par) (A : Atoms α) (X r ω ω' : α) : Coefs α :=
  let S := A.s * A.s
  let Y := c (-(N - 2) * P.g3) * ang2 c A.ρ A.s A.k A.Z + c (-P.b0 / 2) + c (-P.b1 / 2) * A.δ
  ⟨r * (c (2 * P.g0 - P.g0 ^ 2) + S * (c P.μ0 * A.δ)),
   r * (c (4 * P.g1 - 4 - 2 * P.g0 * P.g1) * A.k + c P.a0 + c (-P.a1 / 2) * A.δ + A.s * (c P.μ1 * A.δ)) + A.s * X * ω,
   r * (c (6 * P.g2 - P.g1 ^ 2 - 2 * P.g0 * P.g2 - 4 * P.E / (N - 1) - (N - 2) / 2) +
     c ((N - 2) * P.ν * (1 - P.ν)) * pol c (ang c A.ρ A.s A.k A.Z) +
     c (-(N - 2) * (2 * P.g1 + (N - 4) / 2)) * ang c A.ρ A.s A.k A.Z 0 1 + c P.μ2 * A.δ),
   r * (c (2 * (8 * P.g3 - 2 * P.g0 * P.g3 - 2 * P.g1 * P.g2 - (N - 2) * P.g2)) * A.k * A.s + c P.μ3 * A.δ),
   r * (S * (c (P.b0 - 3 * (P.g2 ^ 2 + 2 * P.g1 * P.g3 + P.β ^ 2 / 4)) + c (-P.b1 / 2) * A.δ) + c P.μ4 * A.δ + Y * ω'),
   r * (c (-16 * P.g2 * P.g3) * A.k), r * c (-15 * P.g3 ^ 2)⟩

/-- Half of the amount by which the coefficient of `1 / σ` exceeds its straight line. -/
def excess {α : Type} [Add α] [Mul α] (c : ℚ → α) (N : ℚ) (P : Par) (A : Atoms α) : α :=
  c (N - 2) * A.k * A.M * (c (4 * P.ν - P.g0) * A.ρ + c (-2 * P.ν)) + c (-P.a0 / 2) + c (-P.a1 / 2) * A.δ

def Coefs.value (d : Coefs ℝ) (L σ : ℝ) : ℝ :=
  d.c0 / σ ^ 2 + d.c1 / σ + d.c2 + d.c3 * L + d.c4 * L ^ 2 + d.c5 * σ ^ 3 + d.c6 * σ ^ 4

def single (N : ℚ) (P : Par) (L φ X r ω ω' : ℝ) : ℝ := (coefs Rat.cast N P (exact φ) X r ω ω').value L (L * cos φ)

/-- The functions of the angle that have to be positive. -/
abbrev Conds := Atoms Tay → Tay → Tay → Tay → Tay → List Tay

def Sound (N : ℚ) (P : Par) (C : Conds) : Prop := ∀ x A φ M X r ω ω' X1 r1 ω1 ω1' L, Ac φ → 0 < L →
  P.β * (L * cos φ) ^ 2 ≤ 2 → 0 < r1 → Near x A { exact φ with M := M } → Mem x X X1 → Mem x r r1 → Mem x ω ω1 → Mem x ω' ω1' →
  (∀ t ∈ C A X r ω ω', ∀ v, Mem x t v → 0 < v) → X1 = excess Rat.cast N P { exact φ with M := M } → 0 ≤ single N P L φ X1 r1 ω1 ω1'

def test (N : ℚ) (P : Par) (C : Conds) (A : Atoms Tay) : Bool :=
  let X := excess Tay.const N P A
  let t (r ω : Tay) := (C A X r ω (.const 1 + A.ρ * A.ρ)).all positive && (C A X r ω (.const 1 + A.ρ)).all positive
  t (.const 1) (.const 2.6943 + .const (-0.77) * A.ρ) && (positive X || t A.ρ (.const 1 + A.ρ))

macro "enclose" : tactic => `(tactic| repeat' with_reducible first | apply Mem.add | apply Mem.mul | apply Mem.const | assumption)

lemma coefs_mem {x A φ M X r ω ω' X1 r1 ω1 ω1'} (h : Near x A { exact φ with M := M }) (k : Mem x X X1) (_ : Mem x r r1)
    (_ : Mem x ω ω1) (_ : Mem x ω' ω1') (N P) :
    let a := coefs Tay.const N P A X r ω ω'; let b := coefs Rat.cast N P (exact φ) X1 r1 ω1 ω1'
    Mem x a.c0 b.c0 ∧ Mem x a.c1 b.c1 ∧ Mem x a.c2 b.c2 ∧ Mem x a.c3 b.c3 ∧ Mem x a.c4 b.c4 ∧ Mem x a.c5 b.c5 ∧ Mem x a.c6 b.c6 := by
  obtain ⟨_, _, _, _, _, _⟩ := h
  --> δ✝ : Mem x A.δ (let __src := exact φ; { δ := __src.δ, ρ := __src.ρ, s := __src.s, k := __src.k, Z := __src.Z, M := M }).δ
  --> ρ✝ : Mem x A.ρ (let __src := exact φ; { δ := __src.δ, ρ := __src.ρ, s := __src.s, k := __src.k, Z := __src.Z, M := M }).ρ
  --> s✝ : Mem x A.s (let __src := exact φ; { δ := __src.δ, ρ := __src.ρ, s := __src.s, k := __src.k, Z := __src.Z, M := M }).s
  --> k✝ : Mem x A.k (let __src := exact φ; { δ := __src.δ, ρ := __src.ρ, s := __src.s, k := __src.k, Z := __src.Z, M := M }).k
  --> Z✝ : Mem x A.Z (let __src := exact φ; { δ := __src.δ, ρ := __src.ρ, s := __src.s, k := __src.k, Z := __src.Z, M := M }).Z
  --> M✝ : Mem x A.M (let __src := exact φ; { δ := __src.δ, ρ := __src.ρ, s := __src.s, k := __src.k, Z := __src.Z, M := M }).M
  have := k.1
  --> this : |x| ≤ 1
  simp only [coefs, pol, ang, ang2, quad]; and_intros <;> enclose

lemma single_nonneg {N : ℚ} {P C r} (S : Sound N P C) (c : cover (test N P C) 0 r) (hP : 2 ≤ N ∧ 0 ≤ P.ν ∧ P.g0 ≤ P.ν)
    {L φ ω ω' : ℝ} (h : Ac φ) (L0 : 0 < L) (L1 : P.β * (L * cos φ) ^ 2 ≤ 2)
    (a : 2.6943 - 0.77 * sin φ ≤ ω) (b : sin φ * ω ≤ 1 + sin φ) (a' : 1 + sin φ * sin φ ≤ ω') (b' : ω' ≤ 1 + sin φ) :
    0 ≤ single N P L φ (excess Rat.cast N P (exact φ)) 1 ω ω' := by
  obtain ⟨A, t, x, M, x0, x1, M1, M2, n⟩ := cover_spec c h (by simpa using h.1.le)
  --> A : Atoms Tay;  t : test N P C A = true;  x M : ℝ;  x0 : -1 ≤ x;  x1 : x < 1;  M1 : M ≤ MM φ
  --> M2 : sin φ ≤ 2 / 3 → M = MM φ
  --> n : Near x A (have __src := exact φ; { δ := __src.δ, ρ := __src.ρ, s := __src.s, k := __src.k, Z := __src.Z, M := M })
  have ρ : Mem x A.ρ (sin φ) := n.ρ
  have hx := ρ.1
  --> hx : |x| ≤ 1
  obtain ⟨Y, eY, X, hY⟩ : ∃ Y, Y = excess Rat.cast N P { exact φ with M := M } ∧
      Mem x (excess Tay.const N P A) Y ∧ Y ≤ excess Rat.cast N P (exact φ) := by
    refine ⟨_, rfl, by cases n; unfold excess; enclose, ?_⟩
    --> ⊢ … ≤ excess Rat.cast N P (exact φ)
    rcases le_total (sin φ) (2 / 3) with s | s
    --> s : sin φ ≤ 2 / 3
    · rw [M2 s]; /-> ⊢ excess Rat.cast N P (let __src := exact φ; { δ := __src.δ, ρ := __src.ρ, s := __src.s, k := __src.k, Z := __src.Z, M := MM φ }) ≤ excess Rat.cast N P (exact φ) -/ rfl
    --> s : 2 / 3 ≤ sin φ
    obtain ⟨n, u, v⟩ := hP
    --> n : 2 ≤ N;  u : 0 ≤ P.ν;  v : P.g0 ≤ P.ν
    rify at n u v
    --> n : 2 ≤ ↑N;  u : 0 ≤ ↑P.ν;  v : ↑P.g0 ≤ ↑P.ν
    have p : (0 : ℝ) ≤ (4 * P.ν - P.g0) * sin φ - 2 * P.ν := by nlinarith only [u, v, s]
    simp only [excess, exact]; push_cast
    --> ⊢ (↑N - 2) * kk * M * ((4 * ↑P.ν - ↑P.g0) * sin φ + -2 * ↑P.ν) + -↑P.a0 / 2 + -↑P.a1 / 2 * (φ - π / 6) ≤ (↑N - 2) * kk * MM φ * ((4 * ↑P.ν - ↑P.g0) * sin φ + -2 * ↑P.ν) + -↑P.a0 / 2 + -↑P.a1 / 2 * (φ - π / 6)
    linear_combination mul_nonneg (mul_nonneg (sub_nonneg.2 n) kk_pos.le) (mul_nonneg (sub_nonneg.2 M1) p)
  obtain ⟨u, v, e⟩ : ∃ u v, ∀ Y r ω ω', single N P L φ Y r ω ω' = r * (u + v * ω') + cos φ / (L * cos φ) * Y * ω :=
    ⟨single N P L φ 0 1 0 0, single N P L φ 0 1 0 1 - single N P L φ 0 1 0 0, fun _ _ _ _ => by
      --> ⊢ single N P L φ x✝³ x✝² x✝¹ x✝ = x✝² * (single N P L φ 0 1 0 0 + (single N P L φ 0 1 0 1 - single N P L φ 0 1 0 0) * x✝) + cos φ / (L * cos φ) * x✝³ * x✝¹
      simp only [single, coefs, Coefs.value, exact]; ring⟩
  have one : Mem x (.const 1) 1 := by simpa using Mem.const hx 1
  simp only [test, Bool.and_eq_true, Bool.or_eq_true] at t
  have k {r ω r1 ω1} (t : (C A (excess Tay.const N P A) r ω (.const 1 + A.ρ * A.ρ)).all positive ∧
      (C A (excess Tay.const N P A) r ω (.const 1 + A.ρ)).all positive) (r0 : 0 < r1) (mr : Mem x r r1) (mω : Mem x ω ω1) :
      0 ≤ r1 * (u + v * ω') + cos φ / (L * cos φ) * Y * ω1 := by
    have k {a b} := S _ _ _ _ _ _ _ a _ _ _ b _ h L0 L1 r0 n X mr mω
    --> k : ∀ {a : Tay} {b : ℝ}, Mem x a b → (∀ t ∈ C A (excess Tay.const N P A) r ω a, ∀ (v : ℝ), Mem x t v → 0 < v) → Y = excess Rat.cast N P (have __src := exact φ; { δ := __src.δ, ρ := __src.ρ, s := __src.s, k := __src.k, Z := __src.Z, M := M }) → 0 ≤ single N P L φ Y r1 ω1 b
    have p := k (one.add (ρ.mul ρ)) (fun a m _ => positive_spec (List.all_eq_true.1 t.1 a m) x1) eY
    --> p : 0 ≤ single N P L φ Y r1 ω1 (1 + sin φ * sin φ)
    have q := k (one.add ρ) (fun a m _ => positive_spec (List.all_eq_true.1 t.2 a m) x1) eY
    --> q : 0 ≤ single N P L φ Y r1 ω1 (1 + sin φ)
    rw [e] at p q
    --> p : 0 ≤ r1 * (u + v * (1 + sin φ * sin φ)) + cos φ / (L * cos φ) * Y * ω1
    --> q : 0 ≤ r1 * (u + v * (1 + sin φ)) + cos φ / (L * cos φ) * Y * ω1
    rcases le_total 0 (r1 * v) with s | s
    --> s : 0 ≤ r1 * v
    exacts [by linarith [mul_le_mul_of_nonneg_left a' s], by linarith [mul_le_mul_of_nonpos_left b' s]]
  have lo := k t.1 one_pos one ((Mem.const hx 2.6943).add ((Mem.const hx (-0.77)).mul ρ))
  --> lo : 0 ≤ 1 * (u + v * ω') + cos φ / (L * cos φ) * Y * (↑2.6943 + ↑(-0.77) * sin φ)
  have p : 0 ≤ cos φ / (L * cos φ) := by have := h.cos; /-> this : 0 < cos φ -/ positivity
  have : 0 ≤ ω := by linarith [h.lt]
  rw [e]; grw [← hY]
  --> ⊢ 0 ≤ 1 * (u + v * ω') + cos φ / (L * cos φ) * Y * ω
  rcases le_or_gt (0 : ℝ) Y with s | s
  --> s : 0 ≤ Y
  · push_cast at lo; /-> lo : 0 ≤ 1 * (u + v * ω') + cos φ / (L * cos φ) * Y * (2.6943 + -0.77 * sin φ) -/ linarith [mul_le_mul_of_nonneg_left a (mul_nonneg p s)]
  --> s : Y < 0
  have hi := k (t.2.resolve_left fun t => s.not_gt (positive_spec t x1 X)) h.sin ρ (one.add ρ)
  --> hi : 0 ≤ sin φ * (u + v * ω') + cos φ / (L * cos φ) * Y * (1 + sin φ)
  exact nonneg_of_mul_nonneg_right (by linarith [mul_le_mul_of_nonpos_left b (mul_nonpos_of_nonneg_of_nonpos p s.le)]) h.sin

/-- One angle of an acute triangle confines the two sides that meet there. -/
lemma weights {φ χ ξ : ℝ} (hφ : Ac φ) (hχ : Ac χ) (hξ : Ac ξ) (s : φ + χ + ξ = π / 2) :
    2.6943 - 0.77 * sin φ ≤ (cos χ)⁻¹ + (cos ξ)⁻¹ ∧ sin φ * ((cos χ)⁻¹ + (cos ξ)⁻¹) ≤ 1 + sin φ ∧
    1 + sin φ * sin φ ≤ cos χ ^ 2 + cos ξ ^ 2 ∧ cos χ ^ 2 + cos ξ ^ 2 ≤ 1 + sin φ := by
  have e : sin φ = cos χ * cos ξ - sin χ * sin ξ := by rw [← cos_add, ← cos_pi_div_two_sub]; congr 1; /-> ⊢ π / 2 - φ = χ + ξ -/ linarith
  have q : cos χ ^ 2 + cos ξ ^ 2 = 1 + sin φ * cos (χ - ξ) := by
    rw [e, cos_sub]; /-> ⊢ cos χ ^ 2 + cos ξ ^ 2 = 1 + (cos χ * cos ξ - sin χ * sin ξ) * (cos χ * cos ξ + sin χ * sin ξ) -/ linear_combination sin ξ ^ 2 * sin_sq χ + (1 - cos χ ^ 2) * sin_sq ξ
  have up := mul_le_mul_of_nonneg_left (cos_le_one (χ - ξ)) hφ.sin.le
  --> up : sin φ * cos (χ - ξ) ≤ sin φ * 1
  have p := mul_pos hχ.sin hξ.sin
  --> p : 0 < sin χ * sin ξ
  have a := hχ.cos; have b := hξ.cos; have c := hφ.sin
  --> a : 0 < cos χ;  b : 0 < cos ξ;  c : 0 < sin φ
  have t {c : ℝ} (h : 0 < c) : 1.5 * 1.1547 - 1.1547 ^ 3 / 2 * c ^ 2 ≤ c⁻¹ := sub_nonneg.1 <|
    le_of_le_of_eq (b := (1 - 1.1547 * c) ^ 2 * (1 + 1.1547 * c / 2) / c) (by positivity) (by field_simp; /-> c : ℝ;  h : 0 < c  ⊢ (1 - 1.1547 * c) ^ 2 * (2 + 1.1547 * c) = 2 - 1.1547 * c * (2 * 1.5 - 1.1547 ^ 2 * c ^ 2) -/ ring)
  refine ⟨by linarith [t a, t b], ?_, by rw [q, cos_sub]; gcongr; linarith, by linarith⟩
  --> ⊢ sin φ * ((cos χ)⁻¹ + (cos ξ)⁻¹) ≤ 1 + sin φ
  field_simp
  --> ⊢ sin φ * (cos ξ + cos χ) ≤ cos χ * cos ξ * (1 + sin φ)
  linarith [mul_nonneg c.le (mul_nonneg (sub_nonneg.2 (cos_le_one χ)) (sub_nonneg.2 (cos_le_one ξ)))]

lemma Tv_gm (P : Par) {φ σ : ℝ} (h : Ac φ) (hσ : 0 < σ) : (Tv N P fun n i j => σ ^ n / σ ^ 2 * gm φ n i j) =
    ((2 * P.g0 - P.g0 ^ 2) / σ ^ 2 + (4 * P.g1 - 4 - 2 * P.g0 * P.g1) * kk / σ + (6 * P.g2 - P.g1 ^ 2 - 2 * P.g0 * P.g2 - 4 * P.E / (N - 1)) +
      2 * kk * (8 * P.g3 - 2 * P.g0 * P.g3 - 2 * P.g1 * P.g2) * σ - 3 * (P.g2 ^ 2 + 2 * P.g1 * P.g3 + P.β ^ 2 / 4) * σ ^ 2 -
      16 * kk * P.g2 * P.g3 * σ ^ 3 - 15 * P.g3 ^ 2 * σ ^ 4) +
    (N - 2) * (kk * MM φ * ((8 * P.ν - 2 * P.g0) * sin φ - 4 * P.ν) / σ + P.ν * (1 - P.ν) * pol Rat.cast (ang Rat.cast (sin φ) (cos φ) kk (ZZ φ)) -
      1 / 2 - (2 * P.g1 + (N - 4) / 2) * ang Rat.cast (sin φ) (cos φ) kk (ZZ φ) 0 1 - 4 * kk * P.g2 * σ * sin φ -
      2 * P.g3 * σ ^ 2 * ang2 Rat.cast (sin φ) (cos φ) kk (ZZ φ)) := by
  have := kk_pos
  --> this : 0 < kk
  simp (disch := decide) only [Tv, pol, gm_ang h, gm_401 h, gm_301 h, gm_101 h, gm_110 h]
  simp only [gm_rad h, cg_step, cg_zero, cg_one, ang.eq_1]
  generalize (4 * P.E / (N - 1) : ℝ) = e
  --> e : ℝ  ⊢ (long)
  push_cast; field_simp; ring

theorem triBound {P : Par} {C r} (S : Sound N P C) (c : cover (test N P C) 0 r) (hP : (2 : ℚ) ≤ N ∧ 0 ≤ P.ν ∧ P.g0 ≤ P.ν) :
    TriBound N P := by
  intro L φ χ ξ L0 hφ hχ hξ s L1 L2 L3
  --> L φ χ ξ : ℝ;  L0 : 0 < L;  hφ : Ac φ;  hχ : Ac χ;  hξ : Ac ξ;  s : φ + χ + ξ = π / 2
  --> L1 : ↑P.β * (L * cos φ) ^ 2 ≤ 2;  L2 : ↑P.β * (L * cos χ) ^ 2 ≤ 2;  L3 : ↑P.β * (L * cos ξ) ^ 2 ≤ 2
  --> ⊢ 0 ≤ corner N P L φ χ ξ + corner N P L χ ξ φ + corner N P L ξ φ χ
  let X (φ) : ℝ := excess Rat.cast N P (exact φ) / L
  let Y (φ) : ℝ := L ^ 2 * (-(N - 2) * P.g3 * ang2 Rat.cast (sin φ) (cos φ) kk (ZZ φ) - (P.b0 + P.b1 * (φ - π / 6)) / 2)
  let U (φ) : ℝ := (N - 2) * (P.ν * (1 - P.ν) * pol Rat.cast (ang Rat.cast (sin φ) (cos φ) kk (ZZ φ)) -
    (2 * P.g1 + (N - 4) / 2) * ang Rat.cast (sin φ) (cos φ) kk (ZZ φ) 0 1)
  let μ : ℝ := P.μ0 / L ^ 2 + P.μ1 / L + P.μ2 + P.μ3 * L + P.μ4 * L ^ 2
  let V (φ) := single N P L φ (excess Rat.cast N P (exact φ)) 1 0 0
  let W (ξ) : ℝ := P.a1 / (L * cos ξ) + P.b1 * (L * cos ξ) ^ 2
  have k {φ χ ξ} (L1 : P.β * (L * cos φ) ^ 2 ≤ 2) (hφ : Ac φ) (hχ : Ac χ) (hξ : Ac ξ) (s : φ + χ + ξ = π / 2) :
      0 ≤ V φ + X φ * ((cos χ)⁻¹ + (cos ξ)⁻¹) + Y φ * (cos χ ^ 2 + cos ξ ^ 2) +
        2 * (N - 2) * kk * P.g2 * L * (cos φ - (sin χ * cos ξ + cos χ * sin ξ)) := by
    obtain ⟨a, b, a', b'⟩ := weights hφ hχ hξ s
    --> a : 2.6943 - 0.77 * sin φ ≤ (cos χ)⁻¹ + (cos ξ)⁻¹;  b : sin φ * ((cos χ)⁻¹ + (cos ξ)⁻¹) ≤ 1 + sin φ
    --> a' : 1 + sin φ * sin φ ≤ cos χ ^ 2 + cos ξ ^ 2;  b' : cos χ ^ 2 + cos ξ ^ 2 ≤ 1 + sin φ
    have := hφ.cos
    --> this : 0 < cos φ
    rw [← sin_add, show χ + ξ = π / 2 - φ by linarith, sin_pi_div_two_sub, sub_self, mul_zero, add_zero]
    --> ⊢ 0 ≤ V φ + X φ * ((cos χ)⁻¹ + (cos ξ)⁻¹) + Y φ * (cos χ ^ 2 + cos ξ ^ 2)
    refine (single_nonneg S c hP hφ L0 L1 a b a' b').trans_eq ?_
    --> ⊢ single (↑N) P L φ (excess Rat.cast (↑N) P (exact φ)) 1 ((cos χ)⁻¹ + (cos ξ)⁻¹) (cos χ ^ 2 + cos ξ ^ 2) = …
    generalize (cos χ)⁻¹ + (cos ξ)⁻¹ = ω
    --> ω : ℝ
    --> ⊢ single (↑N) P L φ (excess Rat.cast (↑N) P (exact φ)) 1 ω (cos χ ^ 2 + cos ξ ^ 2) = V φ + X φ * ω + Y φ * (cos χ ^ 2 + cos ξ ^ 2)
    simp only [V, X, Y, single, coefs, Coefs.value, exact]; push_cast
    generalize (4 * P.E / (N - 1) : ℝ) = e
    --> e : ℝ  ⊢ (long)
    field_simp; ring
  have e {φ ξ} (hφ : Ac φ) (hξ : Ac ξ) : (Tv N P fun n i j => (L * cos ξ) ^ n / (L * cos ξ) ^ 2 * gm φ n i j) =
      V ξ - U ξ + U φ - μ * (ξ - π / 6) + 2 * X φ * (cos ξ)⁻¹ + 2 * Y φ * cos ξ ^ 2 + W ξ * (φ + ξ / 2 - π / 4) +
        2 * (N - 2) * kk * P.g2 * L * cos ξ * (1 - 2 * sin φ) := by
    have := hξ.cos
    --> this : 0 < cos ξ
    rw [Tv_gm P hφ (by positivity)]
    simp only [V, X, Y, U, W, μ, single, coefs, excess, Coefs.value, exact]; push_cast
    generalize (4 * P.E / (N - 1) : ℝ) = e
    --> e : ℝ  ⊢ (long)
    field_simp; ring
  clear_value X Y U μ V W
  simp only [corner, e, hφ, hχ, hξ]
  linear_combination 2 * (k L1 hφ hχ hξ s + k L2 hχ hξ hφ (by linarith) + k L3 hξ hφ hχ (by linarith)) +
    (2 * μ - W φ - W χ - W ξ) * s

theorem bound {P : Par} (H : TriBound N P) (h : 3 ≤ N ∧ 0 < P.β ∧ 0 ≤ P.ν * (1 - P.ν) ∧ P.E ≤ 0) :
    EnergyAtLeast N (fun _ => 1) (pairSum fun r => -1 / r) P.E :=
  reduce (of_triangle polBound H h.1 (mod_cast h.2.1) (mod_cast h.2.2.1)) (mod_cast h.2.1) (mod_cast h.2.2.2)

/-! ## 10. The size drops out: a 3 by 3 matrix that depends on one angle -/

/-- Division by `1 - β σ² / 2` leaves a quadratic form in `1 / σ, 1, L`, and a remainder with two terms.
These are the three leading minors of the form, up to powers of 2, and the two coefficients of the remainder. -/
def minors {α : Type} [Add α] [Mul α] (c : ℚ → α) (β l : ℚ) (s r : α) (d : Coefs α) : List α :=
  let b := c (β / 2)
  let q2 := d.c2 + b * d.c0
  let q3 := d.c3 + b * s * d.c1
  let q4 := d.c4 + b * (s * s) * q2
  let e := c l * r * s
  let m := c 4 * d.c0 * (q2 + c (-2) * e) + c (-1) * d.c1 * d.c1
  let u := d.c0 * q3 + c (-1) * d.c1 * (e * s)
  [d.c0, m, m * q4 + c (-1) * q3 * (u + c (-1) * d.c1 * (e * s)) + c (-4) * (q2 + c (-2) * e) * (e * s) * (e * s),
    d.c5 * s + b * q3, d.c6 * (s * s) + b * q4]

def conds (N : ℚ) (P : Par) (l : ℚ) : Conds := fun A X r ω ω' => minors Tay.const P.β l A.s r (coefs Tay.const N P A X r ω ω')

lemma sylvester {β l : ℚ} {L s r : ℝ} {d : Coefs ℝ} (s0 : 0 < s) (L0 : 0 < L) (L1 : β * (L * s) ^ 2 ≤ 2)
    (h : ∀ v ∈ minors Rat.cast β l s r d, 0 < v) : 0 ≤ d.value L (L * s) := by
  have form {a b c e f g : ℝ} (x z : ℝ) (h1 : 0 < a) (h2 : 0 < 4 * a * c + -1 * b * b)
      (h3 : 0 < (4 * a * c + -1 * b * b) * g + -1 * f * (a * f + -1 * b * e + -1 * b * e) + -4 * c * e * e) :
      0 ≤ a * x ^ 2 + b * x + c + 2 * e * x * z + f * z + g * z ^ 2 :=
    nonneg_of_mul_nonneg_right (by
      --> a b c e f g x z : ℝ;  h1 : 0 < a;  h2 : 0 < 4 * a * c + -1 * b * b
      --> h3 : 0 < (4 * a * c + -1 * b * b) * g + -1 * f * (a * f + -1 * b * e + -1 * b * e) + -4 * c * e * e
      --> ⊢ 0 ≤ a * (4 * a * c + -1 * b * b) * (a * x ^ 2 + b * x + c + 2 * e * x * z + f * z + g * z ^ 2)
      linear_combination mul_nonneg h2.le (sq_nonneg (a * x + b / 2 + e * z)) + mul_nonneg (mul_pos h1 h3).le (sq_nonneg z) +
        sq_nonneg ((4 * a * c - b * b) / 2 + (a * f - b * e) * z)) (mul_pos h1 h2)
  simp only [minors, List.forall_mem_cons] at h; push_cast at h
  obtain ⟨h1, h2, h3, h4, h5, -⟩ := h
  --> h1 : 0 < d.c0;  h2 : 0 < 4 * d.c0 * (d.c2 + ↑β / 2 * d.c0 + -2 * (↑l * r * s)) + -1 * d.c1 * d.c1
  --> h3 : 0 < (4 * d.c0 * (d.c2 + ↑β / 2 * d.c0 + -2 * (↑l * r * s)) + -1 * d.c1 * d.c1) * (d.c4 + ↑β / 2 * (s * s) * (d.c2 + ↑β / 2 * d.c0)) + -1 * (d.c3 + ↑β / 2 * s * d.c1) * (d.c0 * (d.c3 + ↑β / 2 * s * d.c1) + -1 * d.c1 * (↑l * r * s * s) + -1 * d.c1 * (↑l * r * s * s)) + -4 * (d.c2 + ↑β / 2 * d.c0 + -2 * (↑l * r * s)) * (↑l * r * s * s) * (↑l * r * s * s)
  --> h4 : 0 < d.c5 * s + ↑β / 2 * (d.c3 + ↑β / 2 * s * d.c1)
  --> h5 : 0 < d.c6 * (s * s) + ↑β / 2 * (d.c4 + ↑β / 2 * (s * s) * (d.c2 + ↑β / 2 * d.c0))
  refine (add_nonneg (mul_nonneg (div_nonneg (sub_nonneg.2 L1) zero_le_two) (form (L * s)⁻¹ L h1 h2 h3))
    (mul_nonneg (add_pos h4 (mul_pos L0 h5)).le (show 0 ≤ L ^ 3 * s ^ 2 by positivity))).trans_eq ?_
  unfold Coefs.value; field_simp; ring

theorem sound (N : ℚ) (P : Par) (l : ℚ) : Sound N P (conds N P l) := by
  intro x A φ M X r ω ω' X1 r1 ω1 ω1' L h L0 L1 r0 n mX mr mω mω' H eX
  --> x : ℝ;  A : Atoms Tay;  φ M : ℝ;  X r ω ω' : Tay;  X1 r1 ω1 ω1' L : ℝ;  h : Ac φ;  L0 : 0 < L
  --> L1 : ↑P.β * (L * cos φ) ^ 2 ≤ 2;  r0 : 0 < r1
  --> n : Near x A (have __src := exact φ; { δ := __src.δ, ρ := __src.ρ, s := __src.s, k := __src.k, Z := __src.Z, M := M })
  --> mX : Mem x X X1;  mr : Mem x r r1;  mω : Mem x ω ω1;  mω' : Mem x ω' ω1'
  --> H : ∀ t ∈ conds N P l A X r ω ω', ∀ (v : ℝ), Mem x t v → 0 < v
  --> eX : X1 = excess Rat.cast N P (have __src := exact φ; { δ := __src.δ, ρ := __src.ρ, s := __src.s, k := __src.k, Z := __src.Z, M := M })
  --> ⊢ 0 ≤ single N P L φ X1 r1 ω1 ω1'
  obtain ⟨_, _, _, _, _, _, _⟩ := coefs_mem n mX mr mω mω' N P
  --> left✝⁵ : Mem x (coefs Tay.const N P A X r ω ω').c0 (coefs Rat.cast N P (exact φ) X1 r1 ω1 ω1').c0
  --> left✝⁴ : Mem x (coefs Tay.const N P A X r ω ω').c1 (coefs Rat.cast N P (exact φ) X1 r1 ω1 ω1').c1
  --> left✝³ : Mem x (coefs Tay.const N P A X r ω ω').c2 (coefs Rat.cast N P (exact φ) X1 r1 ω1 ω1').c2
  --> left✝² : Mem x (coefs Tay.const N P A X r ω ω').c3 (coefs Rat.cast N P (exact φ) X1 r1 ω1 ω1').c3
  --> left✝¹ : Mem x (coefs Tay.const N P A X r ω ω').c4 (coefs Rat.cast N P (exact φ) X1 r1 ω1 ω1').c4
  --> left✝ : Mem x (coefs Tay.const N P A X r ω ω').c5 (coefs Rat.cast N P (exact φ) X1 r1 ω1 ω1').c5
  --> right✝ : Mem x (coefs Tay.const N P A X r ω ω').c6 (coefs Rat.cast N P (exact φ) X1 r1 ω1 ω1').c6
  have s : Mem x A.s (cos φ) := n.s
  have := s.1
  --> this : |x| ≤ 1
  refine sylvester (l := l) (r := r1) h.cos L0 L1 ?_
  --> ⊢ ∀ v ∈ minors Rat.cast P.β l (cos φ) r1 (coefs Rat.cast N P (exact φ) X1 r1 ω1 ω1'), 0 < v
  simp only [conds, minors, List.forall_mem_cons] at H ⊢
  obtain ⟨a, b, c, d, e, -⟩ := H
  --> a : ∀ (v : ℝ), Mem x (coefs Tay.const N P A X r ω ω').c0 v → 0 < v
  --> b : ∀ (v : ℝ), Mem x (Tay.const 4 * (coefs Tay.const N P A X r ω ω').c0 * ((coefs Tay.const N P A X r ω ω').c2 + Tay.const (P.β / 2) * (coefs Tay.const N P A X r ω ω').c0 + Tay.const (-2) * (Tay.const l * r * A.s)) + Tay.const (-1) * (coefs Tay.const N P A X r ω ω').c1 * (coefs Tay.const N P A X r ω ω').c1) v → 0 < v
  --> d : ∀ (v : ℝ), Mem x ((coefs Tay.const N P A X r ω ω').c5 * A.s + Tay.const (P.β / 2) * ((coefs Tay.const N P A X r ω ω').c3 + Tay.const (P.β / 2) * A.s * (coefs Tay.const N P A X r ω ω').c1)) v → 0 < v
  --> e : ∀ (v : ℝ), Mem x ((coefs Tay.const N P A X r ω ω').c6 * (A.s * A.s) + Tay.const (P.β / 2) * ((coefs Tay.const N P A X r ω ω').c4 + Tay.const (P.β / 2) * (A.s * A.s) * ((coefs Tay.const N P A X r ω ω').c2 + Tay.const (P.β / 2) * (coefs Tay.const N P A X r ω ω').c0))) v → 0 < v
  --> ⊢ (long)
  refine ⟨a _ ?_, b _ ?_, c _ ?_, d _ ?_, e _ ?_, by simp⟩ <;> enclose

/-! ## 11. The constants -/

def par : Par :=
  { E := -10.25887, β := 0.035, ν := 0.08639, g0 := 0.0334, g1 := 0.9127, g2 := 0.0714, g3 := -0.0171,
    a0 := -0.0767, a1 := 1.2578, b0 := 0.353, b1 := 1.84, μ0 := -0.078, μ1 := 0.9332, μ2 := 10.1912, μ3 := 0.001, μ4 := 1.854 }

set_option Elab.async false
lemma range0 : test bosons par (conds bosons par (0.1667)) (approx 0 0.4) := by decide +kernel
lemma range1 : test bosons par (conds bosons par (0.1667)) (approx 0.4 0.75) := by decide +kernel
lemma range2 : test bosons par (conds bosons par (0.1667)) (approx 0.75 1.2) := by decide +kernel
lemma range3 : test bosons par (conds bosons par (0.1667)) (approx 1.2 1.5708) := by decide +kernel

lemma checked : cover (test bosons par (conds bosons par (0.1667))) 0 [0.4, 0.75, 1.2, 1.5708] := by
  simp only [cover]
  --> ⊢ test (↑bosons) par (conds (↑bosons) par 0.1667) (approx 0 0.4) = true ∧ test (↑bosons) par (conds (↑bosons) par 0.1667) (approx 0.4 0.75) = true ∧ test (↑bosons) par (conds (↑bosons) par 0.1667) (approx 0.75 1.2) = true ∧ test (↑bosons) par (conds (↑bosons) par 0.1667) (approx 1.2 1.5708) = true ∧ 1.5708 ≤ 1.5708
  exact ⟨range0, range1, range2, range3, le_rfl⟩

end Boson
end

open Boson in
theorem main : Facts → Claim (-10.25887) := fun _ => by
  --> ⊢ Claim (-10.25887)
  have h := Boson.bound (triBound (sound _ _ (0.1667)) checked (by decide +kernel)) (by decide +kernel)
  --> h : EnergyAtLeast bosons (fun x => 1) (pairSum fun r => -1 / r) ↑par.E
  rwa [show (par.E : ℝ) = -10.25887 by norm_num [par]] at h
```
